# Unrestricted Hartree-Fock energy of CH₃F₂N: bounds proved in Lean

## Problem

I want rigorous lower and upper bounds on the unrestricted Hartree-Fock energy of the molecule CH₃F₂N (SMILES FCNF), in hartree. I mean the global infimum over 17 spin-up and 17 spin-down real orbitals, orthonormal within each spin, with no spatial symmetry imposed. The model is nonrelativistic, with no basis set. The nuclei are fixed points, and the energy includes their repulsion. The Lean file below gives their positions in bohr.

## Result

The exact value is between -368.632 and -292.848. The bounds differ by 21% of the size of the lower one.

## The claim in Lean 4

```lean
import Mathlib

open MeasureTheory

abbrev Space := EuclideanSpace ℝ (Fin 3)

/-- `N` quantum particles: their masses, their potential energy, and a condition on their wave function. -/
structure Particles (N : ℕ) where
  mass : Fin N → ℝ
  potential : (Fin N → Space) → ℝ
  Allowed : ((Fin N → Space) → ℝ) → Prop

def Particles.IsState {N : ℕ} (S : Particles N) (ψ : (Fin N → Space) → ℝ) : Prop :=
  ContDiff ℝ (⊤ : ℕ∞) ψ ∧ HasCompactSupport ψ ∧ S.Allowed ψ ∧ ∫ x, ψ x ^ 2 = 1

noncomputable def kinetic {N : ℕ} (mass : Fin N → ℝ) (ψ : (Fin N → Space) → ℝ)
    (x : Fin N → Space) : ℝ :=
  ∑ i, ∑ k, fderiv ℝ ψ x (Pi.single i (EuclideanSpace.single k 1)) ^ 2 / (2 * mass i)

noncomputable def Particles.energy {N : ℕ} (S : Particles N) (ψ : (Fin N → Space) → ℝ) : ℝ :=
  ∫ x, (kinetic S.mass ψ x + S.potential x * ψ x ^ 2)

noncomputable def Particles.groundEnergy {N : ℕ} (S : Particles N) : ℝ :=
  sInf (S.energy '' {ψ | S.IsState ψ})

/-- The Pauli principle for electrons, of which the first `up` have spin up and the rest spin down. -/
def Pauli {N : ℕ} (up : ℕ) (ψ : (Fin N → Space) → ℝ) : Prop :=
  ∀ i j : Fin N, i ≠ j → (i.val < up ↔ j.val < up) → ∀ x, ψ (x ∘ Equiv.swap i j) = -ψ x

/-- The Coulomb energy of electrons at `x`, among nuclei given as (charge, position). -/
noncomputable def coulomb {N : ℕ} (nuclei : List (ℝ × Space)) (x : Fin N → Space) : ℝ :=
  ∑ i, ((∑ j ∈ Finset.Iio i, 1 / ‖x i - x j‖) - (nuclei.map fun n => n.1 / ‖x i - n.2‖).sum)

/-- The Coulomb repulsion of the nuclei, with each pair counted once. -/
noncomputable def nuclearRepulsion : List (ℝ × Space) → ℝ
  | [] => 0
  | n :: rest => (rest.map fun m => n.1 * m.1 / ‖n.2 - m.2‖).sum + nuclearRepulsion rest

/-- `N` electrons, `up` of them with spin up, among fixed nuclei. -/
noncomputable def molecule (N up : ℕ) (nuclei : List (ℝ × Space)) : Particles N where
  mass _ := 1
  potential x := coulomb nuclei x + nuclearRepulsion nuclei
  Allowed := Pauli up

/-- The same particles, with a further condition on their wave function. -/
def Particles.restrict {N : ℕ} (S : Particles N) (P : ((Fin N → Space) → ℝ) → Prop) : Particles N :=
  { S with Allowed := fun ψ => S.Allowed ψ ∧ P ψ }

/-- The same particles, with `V` added to their potential energy. -/
def Particles.perturb {N : ℕ} (S : Particles N) (V : (Fin N → Space) → ℝ) : Particles N :=
  { S with potential := fun x => S.potential x + V x }

/-- The energy levels, by the min-max principle. They are counted from 0, with multiplicity. -/
noncomputable def Particles.level {N : ℕ} (S : Particles N) (k : ℕ) : ℝ :=
  sInf {E | ∃ ψ : Fin (k + 1) → (Fin N → Space) → ℝ, ∀ c : Fin (k + 1) → ℝ, ∑ a, c a ^ 2 = 1 →
    S.IsState (∑ a, c a • ψ a) ∧ S.energy (∑ a, c a • ψ a) ≤ E}

noncomputable def mean {N : ℕ} (f ψ : (Fin N → Space) → ℝ) : ℝ :=
  ∫ x, f x * ψ x ^ 2

/-- The value of `A` in the ground state, or its least value if there are several: the lower limit of
`A ψ` as the energy of `ψ` tends to the lowest. -/
noncomputable def Particles.groundValue {N : ℕ} (S : Particles N) (A : ((Fin N → Space) → ℝ) → ℝ) : ℝ :=
  sSup {a | ∃ ε > 0, ∀ ψ, S.IsState ψ → S.energy ψ ≤ S.groundEnergy + ε → a ≤ A ψ}

noncomputable def gradientEnergy (φ : Space → ℝ) : ℝ :=
  ∫ r, ∑ k, fderiv ℝ φ r (EuclideanSpace.single k 1) ^ 2 / 2

noncomputable def selfRepulsion (ρ : Space → ℝ) : ℝ :=
  (∫ r, ∫ r', ρ r * ρ r' / ‖r - r'‖) / 2

/-- The classical Coulomb energy of the nuclei and of electrons with the density `ρ`. -/
noncomputable def electrostatic (nuclei : List (ℝ × Space)) (ρ : Space → ℝ) : ℝ :=
  nuclearRepulsion nuclei + selfRepulsion ρ - ∫ r, (nuclei.map fun n => n.1 / ‖r - n.2‖).sum * ρ r

def AreOrbitals {n : ℕ} (φ : Fin n → Space → ℝ) : Prop :=
  (∀ i, ContDiff ℝ (⊤ : ℕ∞) (φ i) ∧ HasCompactSupport (φ i)) ∧
    ∀ i j, ∫ r, φ i r * φ j r = if i = j then 1 else 0

/-- The kinetic and exchange energy of the electrons of one spin. -/
noncomputable def oneSpin {n : ℕ} (φ : Fin n → Space → ℝ) : ℝ :=
  (∑ i, gradientEnergy (φ i)) - ∑ i, ∑ j, selfRepulsion (φ i * φ j)

/-- The energy of the Slater determinant with the spin-up orbitals `α` and the spin-down orbitals `β`. -/
noncomputable def hartreeFock {n m : ℕ} (nuclei : List (ℝ × Space)) (α : Fin n → Space → ℝ)
    (β : Fin m → Space → ℝ) : ℝ :=
  oneSpin α + oneSpin β + electrostatic nuclei fun r => (∑ i, α i r ^ 2) + ∑ i, β i r ^ 2

noncomputable def nuclei : List (ℝ × Space) :=
  [(9, !₂[-0.311, -1.01, 2.723]), (6, !₂[0.627, 0.891, 1.19]), (7, !₂[-0.579, 1.065, -1.183]),
   (9, !₂[0.292, -0.851, -2.826]), (1, !₂[0.301, 2.673, 2.194]), (1, !₂[2.647, 0.532, 0.936]),
   (1, !₂[-2.478, 0.745, -1.067])]

noncomputable def quantity : ℝ :=
  sInf {E | ∃ (α : Fin 17 → Space → ℝ) (β : Fin 17 → Space → ℝ),
    AreOrbitals α ∧ AreOrbitals β ∧ E = hartreeFock nuclei α β}

def Claim (bound : ℝ) : Prop :=
  bound ≤ quantity
```

## Numerical facts

These assertions were checked in ball arithmetic. The proof assumes them, as the proposition `Facts` about exact real numbers, with their definitions in the namespace `Numerics`. A body of `...` stands for an array in the certificate.

```python
# Left out here: 62 repetitive lines, which define qm_gauss_derivative, qm_gauss_coefficient, qm_boys_down, qm_hermite_coulomb, qm_expansion, qm_product, qm_overlap, qm_slopes, qm_triple.

def nz(a: Nat) -> Real:
    return (real(9) if a==0 else real(6) if a==1 else real(7) if a==2 else real(9) if a==3 else real(1) if a==4 else real(1) if a==5 else real(1))
def nx(a: Nat,k: Nat) -> Real:
    return ((real(-0.311) if k==0 else real(-1.01) if k==1 else real(2.723)) if a==0 else (real(0.627) if k==0 else real(0.891) if k==1 else real(1.19)) if a==1 else (real(-0.579) if k==0 else real(1.065) if k==1 else real(-1.183)) if a==2 else (real(0.292) if k==0 else real(-0.851) if k==1 else real(-2.826)) if a==3 else (real(0.301) if k==0 else real(2.673) if k==1 else real(2.194)) if a==4 else (real(2.647) if k==0 else real(0.532) if k==1 else real(0.936)) if a==5 else (real(-2.478) if k==0 else real(0.745) if k==1 else real(-1.067)))
def sp(a: Nat) -> Nat:
    return a if a<3 else 0 if a==3 else 3
def ba(i: Nat) -> Real: ...
def bx(i: Nat,k: Nat) -> Real: ...
def bc(i: Nat,k: Nat) -> Real: ...
def kn(k: Nat) -> Real: ...
def rc(j: Nat,a: Nat,k: Nat) -> Real: ...
def rf(j: Nat,a: Nat) -> Real: ...
def qq(a: Nat,k: Nat) -> Real: ...
def vv(k: Nat) -> Real: ...
def par(k: Nat) -> Real: ...
def me(i: Nat) -> Real: ...
def md(a: Nat,l: Nat,j: Nat,k: Nat,i: Nat) -> Real: ...
def gg(a: Nat,l: Nat,j: Nat,i: Nat) -> Real: ...
def sof(M: Real,R: Real) -> Real:
    return 2*M/sqrt(pi)*boys(0,M**2*R**2)
def ram(j: Nat,a: Nat,R: Real) -> Real:
    return rf(j,a)+sum(rc(j,a,k)*max(0,kn(k)-R) for k in range(20))
assert all(0<=rf(j,a) and all(0<=rc(j,a,k) and kn(k)<=8 for k in range(20)) for j in range(3) for a in range(4))
assert all(0<vv(k) and all(0<=qq(a,k) for a in range(4)) for k in range(12))
assert 0<par(2) and par(0)<=1 and 0<me(0)
assert all(me(i)<me(i+1) for i in range(40000))
def bd(X: Real,H: Real) -> Real:
    return max(0,abs(X)-H)
def ub(j: Nat,X: Real,Y: Real,Z: Real,H: Real) -> Real:
    return sum(ram(j,sp(a),sqrt(bd(X-nx(a,0),H)**2+bd(Y-nx(a,1),H)**2+bd(Z-nx(a,2),H)**2)) for a in range(7))
def tree(d: Nat,j: Nat,X: Real,Y: Real,Z: Real,H: Real) -> Nat:
    return 1 if d==0 else 0 if ub(j,X,Y,Z,H)<par(j) else sum(tree(d-1,j,X+(real(a)-1/2)*H,Y+(real(b)-1/2)*H,Z+(real(c)-1/2)*H,H/2) for a in range(2) for b in range(2) for c in range(2))
assert all(tree(18,j,0,0,0,16)==0 and sum(ram(j,sp(a),8) for a in range(7))<=par(j) for j in range(2))
def scr(a: Nat,R: Real) -> Real:
    return sum(qq(a,k)*sof(1/sqrt(1/(par(2)+ram(2,a,R))**2+vv(k)),R) for k in range(12))
def zz(a: Nat) -> Real:
    return nz(4 if a==3 else a)
def vl(a: Nat,R: Real,S: Real) -> Real:
    return scr(a,S)+ram(1,a,S)-ram(2,a,R)/sqrt(2*pi)
@table(4,40000)
def vc(a: Nat,i: Nat) -> Real:
    return vl(a,me(i),me(i+1))-zz(a)/me(i)
def ca(a: Nat,i: Nat) -> Real:
    return ram(0,a,me(i+1))*me(i)**2/2
def cc(a: Nat,l: Nat,i: Nat) -> Real:
    return ram(0,a,me(i+1))*(real(l)*(real(l)+1))/2+min(me(i)**2*vc(a,i),me(i+1)**2*vc(a,i))
def mm(a: Nat,l: Nat,i: Nat,j: Nat,k: Nat) -> Real:
    return md(a,l,min(j,k),max(j,k),i)+(0.000000001*me(i) if j==k and 0<j else 0)
def bb(a: Nat,l: Nat,i: Nat,t: Nat,j: Nat,k: Nat) -> Real:
    return 0 if j==3 else mm(a,l,t,j,0) if k==3 else mm(a,l,t,j,1)*gg(a,l,0,i)+mm(a,l,t,j,2)*gg(a,l,1,i) if k==0 else 0
def cell(a: Nat,l: Nat,i: Nat,t: Nat,j: Nat,k: Nat) -> Real:
    return bb(a,l,i,t,j,k)+bb(a,l,i,t,k,j)+((mm(a,l,i+1,j,k)-mm(a,l,i,j,k))/(me(i+1)-me(i)) if j<3 and k<3 else 0)+(cc(a,l,i) if j==0 and k==0 else ca(a,i) if j==3 and k==3 else 0)
assert all(psd(4,lambda j,k:cell(a,l,i,i+t,j,k)) for a in range(4) for l in range(3) for i in range(40000) for t in range(2))
assert all(zz(a)*me(0)**2<=mm(a,l,0,0,0) and mm(a,l,40000,1,1)<=1 and mm(a,l,40000,2,2)<=1 and mm(a,l,40000,1,2)==0 and all(mm(a,l,40000,0,k)==0 for k in range(3)) for a in range(4) for l in range(3))
assert all(0<=zz(a) and 0<ram(0,a,me(0)) and me(0)*(2*zz(a)**2/ram(0,a,me(0))+ram(2,a,0)/sqrt(2*pi))<=zz(a) and ram(2,a,me(40000))/sqrt(2*pi)+zz(a)/me(40000)<=rf(1,a) for a in range(4))
def nr(a: Nat,l: Nat,j: Nat) -> Real:
    return sum((me(i+1)-me(i))*(gg(a,l,j,i)**2/me(i)**2) for i in range(40000))
def di(a: Nat,b: Nat) -> Real:
    return sqrt(sum((nx(a,k)-nx(b,k))**2 for k in range(3)))
enuc=sum(nz(a)*nz(b)/di(a,b) for a in range(7) for b in range(a))
dself=sum(qq(sp(a),j)*sof(1/sqrt(vv(j)+vv(k)),di(a,b))*qq(sp(b),k) for a in range(7) for j in range(12) for b in range(7) for k in range(12))
trc=sum((2*real(l)+1)*sum(nr(sp(a),l,j) for j in range(2)) for a in range(7) for l in range(2))

assert all(gg(a,2,j,i)==0 for a in range(4) for j in range(2) for i in range(40000))
assert -368.632<=show(enuc-dself/2-2*trc-34*(par(1)+par(2)/sqrt(2*pi)))

@table(141,141)
def ov(p: Nat,q: Nat) -> Real:
    return prod(qm_overlap(ba(p),bx(p,k),0,ba(q),bx(q,k),0) for k in range(3))
@table(141,141)
def pk(p: Nat,q: Nat) -> Real:
    return prod(qm_product(ba(p),bx(p,k),0,ba(q),bx(q,k),0,0) for k in range(3))
@table(141,141,3)
def pc(p: Nat,q: Nat,k: Nat) -> Real:
    return (ba(p)*bx(p,k)+ba(q)*bx(q,k))/(ba(p)+ba(q))
def ki(p: Nat,q: Nat,k: Nat) -> Real:
    return prod(qm_slopes(ba(p),bx(p,j),0,ba(q),bx(q,j),0) if j==k else qm_overlap(ba(p),bx(p,j),0,ba(q),bx(q,j),0) for j in range(3))
def att(p: Nat,q: Nat,a: Nat) -> Real:
    return 2*pi/(ba(p)+ba(q))*(pk(p,q)*boys(0,(ba(p)+ba(q))*sum((pc(p,q,k)-nx(a,k))**2 for k in range(3))))
def er0(P: Real,Q: Real,K: Real,D: Real) -> Real:
    return 2*pi**2*sqrt(pi/(P+Q))/(P*Q)*(K*boys(0,P*Q/(P+Q)*D))
def er(p: Nat,q: Nat,r: Nat,s: Nat) -> Real:
    return er0(ba(p)+ba(q),ba(r)+ba(s),pk(p,q)*pk(r,s),sum((pc(p,q,k)-pc(r,s,k))**2 for k in range(3)))
@table(17,17)
def gw(i: Nat,j: Nat) -> Real:
    return sum(bc(j,p)*sum(ov(p,q)*bc(i,q) for q in range(141)) for p in range(141))-sum(gw(k,j)*gw(k,i)/gw(k,k) for k in range(i))
@table(17,141)
def gu(i: Nat,p: Nat) -> Real:
    return (bc(i,p)-sum(gw(k,i)/sqrt(gw(k,k))*gu(k,p) for k in range(i)))/sqrt(gw(i,i))
@table(141,141)
def dm(p: Nat,q: Nat) -> Real:
    return sum(gu(i,p)*gu(i,q) for i in range(17))
def wt(p: Nat,q: Nat) -> Real:
    return 1 if p==q else 2
def te(p: Nat,q: Nat,r: Nat,s: Nat) -> Real:
    return (4*dm(p,q)*dm(r,s)-dm(p,s)*dm(q,r)-dm(q,s)*dm(p,r))*er(p,q,r,s)
e2=sum(wt(p,r)*sum(wt(p,q)*sum(wt(r,s)*te(p,q,r,s) for s in range(r+1)) for q in range(p+1)) for p in range(141) for r in range(p+1))
def hc(p: Nat,q: Nat) -> Real:
    return sum(ki(p,q,k)/2 for k in range(3))-sum(nz(a)*att(p,q,a) for a in range(7))
assert all(0<ba(p) for p in range(141))
assert all(0<gw(i,i) for i in range(17))
assert show(enuc+sum((dm(p,q)+dm(p,q))*hc(p,q) for p in range(141) for q in range(141))+e2/2)< -292.848
```

## Proof

Comments that start with `-->` or `/->` are Lean's own output: what is new in the first goal and its hypotheses before the next tactic, apart from very long entries. In them, … is a subterm that hasn't changed since that goal or hypothesis was last shown.

```lean
-- Left out here: 1194 repetitive declarations (Config, unit, unitOf, …, Facts).
section
lemma nuce : nuclei=QM.nucleiOf 7 Numerics.nz Numerics.nx := rfl
lemma enuce : nuclearRepulsion nuclei=Numerics.enuc := by rw [nuce,QM.nuclearRepulsion_nucleiOf]; rfl
end

-- Module R
section
section
open QM Numerics Finset Real
lemma ram_anti (h:B.Facts) {j a} (hj:j<3) (ha:a<4) : Antitone (ram j a) := by
  intro x y l; unfold ram; gcongr with k hk
  --> x y : ℝ;  l : x ≤ y;  k : ℕ;  hk : k ∈ range 20  ⊢ 0 ≤ rc j a k
  exact ((h.1 j hj a ha).2 k (mem_range.1 hk)).1
lemma ram_ge (h:B.Facts) {j a} (hj:j<3) (ha:a<4) (r) : rf j a ≤ ram j a r :=
  le_add_of_nonneg_right (sum_nonneg fun k hk => mul_nonneg ((h.1 j hj a ha).2 k (mem_range.1 hk)).1 (le_max_left _ _))
lemma ram0 (h:B.Facts) (j) {a} (ha:a<4) (r) (hj:j<3:=by omega) : 0≤ ram j a r := (h.1 j hj a ha).1.trans (ram_ge h hj ha r)
@[fun_prop] lemma ramc (j a) : Continuous (ram j a) := by unfold ram; /-> ⊢ Continuous fun R => rf j a + ∑ k ∈ range 20, rc j a k * max 0 (kn k - R) -/ fun_prop
lemma sofe (m r) : sof m r=softCoulomb m r := (softCoulomb_eq_boys m r).symm
lemma scr0 (h:B.Facts) {a} (ha:a<4) (r) : 0≤ scr a r :=
  sum_nonneg fun k hk => mul_nonneg ((h.2.1 k (mem_range.1 hk)).2 a ha) (by rw [sofe]; /-> ⊢ 0 ≤ softCoulomb (1 / √(1 / (par 2 + ram 2 a r) ^ 2 + vv k)) r -/ exact softCoulomb_nonneg (by positivity) _)
lemma scra (h:B.Facts) {a} (ha:a<4) {r s} (h0:0≤ r) (l:r≤ s) : scr a s≤ scr a r := by
  refine sum_le_sum fun k hk => ?_
  --> k : ℕ;  hk : k ∈ range 12
  --> ⊢ qq a k * sof (1 / √(1 / (par 2 + ram 2 a s) ^ 2 + vv k)) s ≤ qq a k * sof (1 / √(1 / (par 2 + ram 2 a r) ^ 2 + vv k)) r
  obtain ⟨v,q⟩:=h.2.1 k (mem_range.1 hk)
  --> v : 0 < vv k;  q : ∀ a < 4, 0 ≤ qq a k
  refine mul_le_mul_of_nonneg_left ?_ (q a ha)
  --> ⊢ sof (1 / √(1 / (par 2 + ram 2 a s) ^ 2 + vv k)) s ≤ sof (1 / √(1 / (par 2 + ram 2 a r) ^ 2 + vv k)) r
  have:=h.2.2.1.1; have:=ram0 h 2 ha s; have:=ram_anti h (j:=2) (by omega) ha l
  --> this✝¹ : 0 < par 2;  this✝ : 0 ≤ ram 2 a s;  this : ram 2 a s ≤ ram 2 a r
  rw [sofe,sofe]
  --> ⊢ softCoulomb … s ≤ softCoulomb … r
  trans softCoulomb (1/√(1/(par 2+ram 2 a s)^2+vv k)) r
  --> ⊢ … ≤ softCoulomb (1 / √(1 / (par 2 + ram 2 a s) ^ 2 + vv k)) r
  · refine mul_le_mul_of_nonneg_left (intervalIntegral.integral_mono (by positivity) (Continuous.intervalIntegrable (by fun_prop) _ _) (Continuous.intervalIntegrable (by fun_prop) _ _) fun t => ?_) (by positivity)
    --> t : ℝ  ⊢ rexp (-t ^ 2 * s ^ 2) ≤ rexp (-t ^ 2 * r ^ 2)
    simp only [neg_mul]; /-> ⊢ rexp (-(t ^ 2 * s ^ 2)) ≤ rexp (-(t ^ 2 * r ^ 2)) -/ gcongr
  --> ⊢ softCoulomb … r ≤ …
  · apply softCoulomb_mono; /-> ⊢ 1 / √(1 / (par 2 + ram 2 a s) ^ 2 + vv k) ≤ 1 / √(1 / (par 2 + ram 2 a r) ^ 2 + vv k) -/ gcongr
noncomputable def vr (a r) := vl a r r-zz a/r
lemma vlc (h:B.Facts) {a} (ha:a<4) : Continuous fun r=>vl a r r := by
  have:Continuous (scr a) := by
    unfold scr; simp only [sofe]
    --> ⊢ Continuous fun R => ∑ x ∈ range 12, qq a x * softCoulomb (1 / √(1 / (par 2 + ram 2 a R) ^ 2 + vv x)) R
    refine continuous_finset_sum _ fun k hk=>continuous_const.mul (continuous_softCoulomb ?_ continuous_id)
    --> k : ℕ;  hk : k ∈ range 12  ⊢ Continuous fun R => 1 / √(1 / (par 2 + ram 2 a R) ^ 2 + vv k)
    have:=(h.2.1 k (mem_range.1 hk)).1; have:=h.2.2.1.1
    --> this✝ : 0 < vv k;  this : 0 < par 2
    fun_prop (disch := (intro r; have:=ram0 h 2 ha r; positivity))
  unfold vl; /-> ⊢ Continuous fun r => scr a r + ram 1 a r - ram 2 a r / √(2 * π) -/ fun_prop
lemma vre (a r) : r^2*vr a r=r^2*vl a r r-zz a*r := by
  unfold vr; by_cases h:r=0
  --> h : r = 0  ⊢ r ^ 2 * (vl a r r - zz a / r) = r ^ 2 * vl a r r - zz a * r
  · simp [h]
  --> h : ¬r = 0  ⊢ r ^ 2 * (vl a r r - zz a / r) = r ^ 2 * vl a r r - zz a * r
  · field_simp
lemma vrc (h:B.Facts) {a} (ha:a<4) : Continuous fun r=>r^2*vr a r := by
  simp only [vre]; /-> ⊢ Continuous fun r => r ^ 2 * vl a r r - zz a * r -/ exact ((continuous_pow 2).mul (vlc h ha)).sub (by fun_prop)
lemma mem (h:B.Facts) {i j} (l:i≤ j) (u:j≤40000) : me i≤ me j := by
  induction j,l using Nat.le_induction with
  --> u : i ≤ 40000  ⊢ me i ≤ me i
  | base => rfl
  --> ih : j ≤ 40000 → me i ≤ me j;  u : j + 1 ≤ 40000  ⊢ me i ≤ me (j + 1)
  | succ j _ ih => exact (ih (by omega)).trans (h.2.2.2.1 j u).le
lemma mep (h:B.Facts) {i} (u:i≤40000) : 0< me i := h.2.2.1.2.2.trans_le (mem h i.zero_le u)
noncomputable def den (a l:ℕ) (r R D:ℝ) := ram 0 a r*((r^2*D^2+l*(l+1)*R^2)/2)+r^2*vr a r*R^2
lemma denlow (h:B.Facts) {a i} (ha:a<4) (hi:i<40000) (l) {r} (hr:r∈Set.Icc (me i) (me (i+1))) (R D) : ca a i*D^2+cc a l i*R^2≤ den a l r R D := by
  obtain ⟨p,q⟩:=hr
  --> p : me i ≤ r;  q : r ≤ me (i + 1)
  have z:=mep h hi.le; have r0:=z.trans_le p
  --> z : 0 < me i;  r0 : 0 < r
  have w:=ram_anti h (j:=0) (by omega) ha q
  --> w : ram 0 a (me (i + 1)) ≤ ram 0 a r
  have:=ram0 h 0 ha r
  --> this : 0 ≤ ram 0 a r
  have v:vc a i≤ vr a r := by
    have:=scra h ha r0.le q; have:=ram_anti h (j:=1) (by omega) ha q; have:=ram_anti h (j:=2) (by omega) ha p
    --> this✝¹ : scr a (me (i + 1)) ≤ scr a r;  this✝ : ram 1 a (me (i + 1)) ≤ ram 1 a r
    --> this : ram 2 a r ≤ ram 2 a (me i)
    have:=(h.2.2.2.2.2.2.2.1 a ha).1
    --> this : 0 ≤ zz a
    unfold vc vr vl; /-> ⊢ scr a (me (i + 1)) + ram 1 a (me (i + 1)) - ram 2 a (me i) / √(2 * π) - zz a / me i ≤ scr a r + ram 1 a r - ram 2 a r / √(2 * π) - zz a / r -/ gcongr
  have m:min (me i^2*vc a i) (me (i+1)^2*vc a i)≤ r^2*vr a r := by
    refine le_trans ?_ (mul_le_mul_of_nonneg_left v (sq_nonneg r))
    --> ⊢ min (me i ^ 2 * vc a i) (me (i + 1) ^ 2 * vc a i) ≤ r ^ 2 * vc a i
    rcases le_total 0 (vc a i) with c|c
    --> c : 0 ≤ vc a i
    · exact min_le_of_left_le (by gcongr)
    --> c : vc a i ≤ 0
    · exact min_le_of_right_le (mul_le_mul_of_nonpos_right (by gcongr) c)
  calc _ ≤ ram 0 a r*r^2/2*D^2+(ram 0 a r*(l*(l+1))/2+r^2*vr a r)*R^2 := by unfold ca cc; /-> ⊢ ram 0 a (me (i + 1)) * me i ^ 2 / 2 * D ^ 2 + (ram 0 a (me (i + 1)) * (↑l * (↑l + 1)) / 2 + min (me i ^ 2 * vc a i) (me (i + 1) ^ 2 * vc a i)) * R ^ 2 ≤ … -/ gcongr
    _ = _ := by unfold den; /-> ⊢ … = ram 0 a r * ((r ^ 2 * D ^ 2 + ↑l * (↑l + 1) * R ^ 2) / 2) + r ^ 2 * vr a r * R ^ 2 -/ ring
noncomputable def qf (M:ℕ→ℕ→ℝ) (x y z:ℝ) := M 0 0*(x*x)+M 1 1*(y*y)+M 2 2*(z*z)+2*M 0 1*(x*y)+2*M 0 2*(x*z)+2*M 1 2*(y*z)
noncomputable def qd (M:ℕ→ℕ→ℝ) (x y z u v w:ℝ) := M 0 0*(u*x+x*u)+M 1 1*(v*y+y*v)+M 2 2*(w*z+z*w)+2*M 0 1*(u*y+x*v)+2*M 0 2*(u*z+x*w)+2*M 1 2*(v*z+y*w)
lemma qfd (M) {x y z:ℝ→ℝ} {u v w r} (a:HasDerivAt x u r) (b:HasDerivAt y v r) (c:HasDerivAt z w r) : HasDerivAt (fun r=>qf M (x r) (y r) (z r)) (qd M (x r) (y r) (z r) u v w) r :=
  ((((((a.mul a).const_mul _).add ((b.mul b).const_mul _)).add ((c.mul c).const_mul _)).add ((a.mul b).const_mul _)).add ((a.mul c).const_mul _)).add ((b.mul c).const_mul _)
lemma ftc {f g d:ℝ→ℝ} {a b} (l:a≤ b) (c:Continuous g) (h:∀r,HasDerivAt f (d r) r) (k:∀r∈Set.Ioo a b,d r≤ g r) : f b-f a≤∫r in a..b,g r :=
  intervalIntegral.sub_le_integral_of_hasDeriv_right_of_le l (fun r _=>(h r).continuousAt.continuousWithinAt) (fun r _=>(h r).hasDerivWithinAt) c.integrableOn_Icc k
lemma blend {f F d D g:ℝ→ℝ} {a b} (l:a< b) (c:Continuous g) (h:∀r,HasDerivAt f (d r) r) (H:∀r,HasDerivAt F (D r) r) (k:∀r∈Set.Icc a b,d r+(F r-f r)/(b-a)≤ g r ∧ D r+(F r-f r)/(b-a)≤ g r) : F b-f a≤∫r in a..b,g r := by
  have p:=sub_pos.2 l
  --> p : 0 < b - a
  have:=ftc l.le c (fun r=>((((hasDerivAt_id' r).const_sub b).fun_mul (h r)).fun_add (((hasDerivAt_id' r).sub_const a).fun_mul (H r))).div_const (b-a)) (fun r hr=>by
    --> r : ℝ;  hr : r ∈ Set.Ioo a b
    --> ⊢ (-1 * f r + (b - r) * d r + (1 * F r + (r - a) * D r)) / (b - a) ≤ g r
    obtain ⟨u,v⟩:=k r ⟨hr.1.le,hr.2.le⟩
    --> u : d r + (F r - f r) / (b - a) ≤ g r;  v : D r + (F r - f r) / (b - a) ≤ g r
    rw [div_le_iff₀ p]
    --> ⊢ -1 * f r + (b - r) * d r + (1 * F r + (r - a) * D r) ≤ g r * (b - a)
    nlinarith [mul_le_mul_of_nonneg_left u (sub_pos.2 hr.2).le,mul_le_mul_of_nonneg_left v (sub_pos.2 hr.1).le,div_mul_cancel₀ (F r-f r) p.ne'])
  --> this : ((b - b) * f b + (b - a) * F b) / (b - a) - ((b - a) * f a + (a - a) * F a) / (b - a) ≤ ∫ (r : ℝ) in a..b, g r
  simpa [p.ne'] using this
lemma cellq {a l i t} (h:psd 4 (cell a l i t)) (x y z d) : qd (mm a l t) x y z d (gg a l 0 i*x) (gg a l 1 i*x)+(qf (mm a l (i+1)) x y z-qf (mm a l i) x y z)/(me (i+1)-me i)+ca a i*d^2+cc a l i*x^2≥0 := by
  have:=h fun k=>if k=0 then x else if k=1 then y else if k=2 then z else d
  --> this : 0 ≤ ∑ i_1 ∈ range 4, ∑ j ∈ range 4, (if i_1 = 0 then x else if i_1 = 1 then y else if i_1 = 2 then z else d) * cell a l i t i_1 j * if j = 0 then x else if j = 1 then y else if j = 2 then z else d
  have s (t):mm a l t 1 0=mm a l t 0 1 ∧ mm a l t 2 0=mm a l t 0 2 ∧ mm a l t 2 1=mm a l t 1 2:=by simp [mm]
  simp [sum_range_succ,cell,bb,s] at this
  unfold qd qf; linear_combination this
noncomputable def acc (a l j n:ℕ) (R:ℝ→ℝ) := ∑i∈range n,gg a l j i*∫r in me i..me (i+1),R r
lemma radial (h:B.Facts) {a l} (ha:a<4) (hl:l<3) {R:ℝ→ℝ} (T:Test R) : -(acc a l 0 40000 R^2+acc a l 1 40000 R^2)≤ radialEnergy (ram 0 a) (vr a) l R := by
  have ⟨_,_,⟨_,_,e0⟩,inc,_,ps,en,ex,_⟩:=h
  --> left✝⁴ : ∀ j < 3, ∀ a < 4, 0 ≤ rf j a ∧ ∀ k < 20, 0 ≤ rc j a k ∧ kn k ≤ 8
  --> left✝³ : ∀ k < 12, 0 < vv k ∧ ∀ a < 4, 0 ≤ qq a k;  left✝² : 0 < par 2;  left✝¹ : par 0 ≤ 1
  --> e0 : 0 < me 0;  inc : ∀ i < 40000, me i < me (i + 1)
  --> left✝ : ∀ j < 2, tree 18 j 0 0 0 16 = 0 ∧ ∑ a ∈ range 7, ram j (sp a) 8 ≤ par j
  --> ps : ∀ a < 4, ∀ l < 3, ∀ i < 40000, ∀ t < 2, psd 4 fun j k => cell a l i (i + t) j k
  --> en : ∀ a < 4, ∀ l < 3, zz a * me 0 ^ 2 ≤ mm a l 0 0 0 ∧ mm a l 40000 1 1 ≤ 1 ∧ mm a l 40000 2 2 ≤ 1 ∧ mm a l 40000 1 2 = 0 ∧ ∀ k < 3, mm a l 40000 0 k = 0
  --> ex : ∀ a < 4, 0 ≤ zz a ∧ 0 < ram 0 a (me 0) ∧ me 0 * (2 * zz a ^ 2 / ram 0 a (me 0) + ram 2 a 0 / √(2 * π)) ≤ zz a ∧ ram 2 a (me 40000) / √(2 * π) + zz a / me 40000 ≤ rf 1 a
  --> right✝ : True
  obtain ⟨z0,w0,near,far⟩:=ex a ha
  --> z0 : 0 ≤ zz a;  w0 : 0 < ram 0 a (me 0)
  --> near : me 0 * (2 * zz a ^ 2 / ram 0 a (me 0) + ram 2 a 0 / √(2 * π)) ≤ zz a
  --> far : ram 2 a (me 40000) / √(2 * π) + zz a / me 40000 ≤ rf 1 a
  have cR:=T.smooth.continuous
  --> cR : Continuous R
  have cD:Continuous (deriv R):=T.smooth.continuous_deriv (by simp)
  have dR (r):=(T.differentiable r).hasDerivAt
  --> dR : ∀ (r : ℝ), HasDerivAt R (deriv R r) r
  let g:=fun r=>den a l r (R r) (deriv R r)
  have c:Continuous g:=Continuous.add (by fun_prop) ((vrc h ha).mul (cR.pow 2))
  have I:Integrable g:=c.integrable_of_hasCompactSupport (HasCompactSupport.intro (T.compact.union T.compact.deriv) fun r hr=>by
    --> r : ℝ;  hr : r ∉ tsupport R ∪ tsupport (deriv R)  ⊢ g r = 0
    simp [g,den,image_eq_zero_of_notMem_tsupport (not_or.1 hr).1,image_eq_zero_of_notMem_tsupport (not_or.1 hr).2])
  have K:∀n≤40000,-qf (mm a l n) (R (me n)) (acc a l 0 n R) (acc a l 1 n R)≤∫r in 0..me n,g r := by
    intro n hn
    --> n : ℕ;  hn : n ≤ 40000
    induction n with
    | zero =>
      --> hn : 0 ≤ 40000
      --> ⊢ -qf (mm a l 0) (R (me 0)) (acc a l 0 0 R) (acc a l 1 0 R) ≤ ∫ (r : ℝ) in 0..me 0, g r
      have:=ftc e0.le c (fun r=>(((hasDerivAt_id' r).fun_mul (dR r)).fun_pow 2).const_mul (-zz a)) (fun r ⟨p,q⟩=>by
        --> r : ℝ;  x✝ : r ∈ Set.Ioo 0 (me 0);  p : 0 < r;  q : r < me 0
        --> ⊢ -zz a * (↑2 * (r * R r) ^ (2 - 1) * (1 * R r + r * deriv R r)) ≤ g r
        have w:=ram_anti h (j:=0) (by omega) ha q.le
        --> w : ram 0 a (me 0) ≤ ram 0 a r
        have t:ram 2 a r/√(2*π)≤ ram 2 a 0/√(2*π):=by gcongr; /-> ⊢ ram 2 a r ≤ ram 2 a 0 -/ exact ram_anti h (by omega) ha p.le
        have:=ram0 h 2 ha 0; have:=ram0 h 0 ha r
        --> this✝ : 0 ≤ ram 2 a 0;  this : 0 ≤ ram 0 a r
        have n:=(mul_le_mul_of_nonneg_right q.le (by positivity)).trans near
        --> n : r * (2 * zz a ^ 2 / ram 0 a (me 0) + ram 2 a 0 / √(2 * π)) ≤ zz a
        have s:0≤ ram 0 a (me 0)*deriv R r^2/2+2*zz a*R r*deriv R r+2*zz a^2/ram 0 a (me 0)*R r^2 := by
          have:0≤(ram 0 a (me 0)*deriv R r+2*zz a*R r)^2/(2*ram 0 a (me 0)):=by positivity
          refine this.trans_eq ?_; field_simp; /-> ⊢ (ram 0 a (me 0) * deriv R r + 2 * zz a * R r) ^ 2 = ram 0 a (me 0) * deriv R r * (ram 0 a (me 0) * deriv R r + 2 ^ 2 * zz a * R r) + 2 ^ 2 * zz a ^ 2 * R r ^ 2 -/ ring
        have u:0≤ ram 0 a r*(l*(l+1)*R r^2)/2:=by positivity
        simp only [g,den,vre,vl]; generalize √(2*π)=sq2 at *; norm_num
        --> sq2 : ℝ
        --> ex : ∀ a < 4, 0 ≤ zz a ∧ 0 < ram 0 a (me 0) ∧ me 0 * (2 * zz a ^ 2 / ram 0 a (me 0) + ram 2 a 0 / sq2) ≤ zz a ∧ ram 2 a (me 40000) / sq2 + zz a / me 40000 ≤ rf 1 a
        --> near : me 0 * (2 * zz a ^ 2 / ram 0 a (me 0) + ram 2 a 0 / sq2) ≤ zz a
        --> far : ram 2 a (me 40000) / sq2 + zz a / me 40000 ≤ rf 1 a;  t : ram 2 a r / sq2 ≤ ram 2 a 0 / sq2
        --> n : r * (2 * zz a ^ 2 / ram 0 a (me 0) + ram 2 a 0 / sq2) ≤ zz a
        --> ⊢ -(zz a * (2 * (r * R r) * (R r + r * deriv R r))) ≤ ram 0 a r * ((r ^ 2 * deriv R r ^ 2 + ↑l * (↑l + 1) * R r ^ 2) / 2) + (r ^ 2 * (scr a r + ram 1 a r - ram 2 a r / sq2) - zz a * r) * R r ^ 2
        linear_combination r^2*s+u+(r^2*deriv R r^2/2)*w+(r*R r^2)*n+(r^2*R r^2)*(t+scr0 h ha r+ram0 h 1 ha r))
      --> this : -zz a * (me 0 * R (me 0)) ^ 2 - -zz a * (0 * R 0) ^ 2 ≤ ∫ (r : ℝ) in 0..me 0, g r
      refine le_trans ?_ this
      --> ⊢ … ≤ -zz a * (me 0 * R (me 0)) ^ 2 - -zz a * (0 * R 0) ^ 2
      simp [qf,acc]; /-> ⊢ zz a * (me 0 * R (me 0)) ^ 2 ≤ mm a l 0 0 0 * (R (me 0) * R (me 0)) -/ linear_combination R (me 0)^2*(en a ha l hl).1
    | succ n ih =>
      --> ih : n ≤ 40000 → -qf (mm a l n) (R (me n)) (acc a l 0 n R) (acc a l 1 n R) ≤ ∫ (r : ℝ) in 0..me n, g r
      --> hn : n + 1 ≤ 40000
      --> ⊢ -qf (mm a l (n + 1)) (R (me (n + 1))) (acc a l 0 (n + 1) R) (acc a l 1 (n + 1) R) ≤ ∫ (r : ℝ) in 0..me (n + 1), g r
      have d (j r):=(((cR.integral_hasStrictDerivAt (me n) r).hasDerivAt).const_mul (gg a l j n)).const_add (acc a l j n R)
      --> d : ∀ (j : ℕ) (r : ℝ), HasDerivAt (fun x => acc a l j n R + gg a l j n * ∫ (x : ℝ) in me n..x, R x) (gg a l j n * R r) r
      have:=blend (inc n hn) c (fun r=>(qfd (mm a l n) (dR r) (d 0 r) (d 1 r)).fun_neg) (fun r=>(qfd (mm a l (n+1)) (dR r) (d 0 r) (d 1 r)).fun_neg) (fun r hr=>by
        --> r : ℝ;  hr : r ∈ Set.Icc (me n) (me (n + 1))  ⊢ (long)
        have u:=denlow h ha hn l hr (R r) (deriv R r)
        --> u : ca a n * deriv R r ^ 2 + cc a l n * R r ^ 2 ≤ den a l r (R r) (deriv R r)  ⊢ (long)
        have v (t ht):=cellq (ps a ha l hl n hn t ht) (R r) (acc a l 0 n R+gg a l 0 n*∫x in me n..r,R x) (acc a l 1 n R+gg a l 1 n*∫x in me n..r,R x) (deriv R r)
        have v0:=v 0 (by omega); rw [Nat.add_zero] at v0
        simp only [g]
        exact ⟨by linear_combination u+v0,by linear_combination u+v 1 (by omega)⟩)
      --> this : -qf (mm a l (n + 1)) (R (me (n + 1))) (acc a l 0 n R + gg a l 0 n * ∫ (x : ℝ) in me n..me (n + 1), R x) (acc a l 1 n R + gg a l 1 n * ∫ (x : ℝ) in me n..me (n + 1), R x) - -qf (mm a l n) (R (me n)) (acc a l 0 n R + gg a l 0 n * ∫ (x : ℝ) in me n..me n, R x) (acc a l 1 n R + gg a l 1 n * ∫ (x : ℝ) in me n..me n, R x) ≤ ∫ (r : ℝ) in me n..me (n + 1), g r
      rw [←intervalIntegral.integral_add_adjacent_intervals (b:=me n) I.intervalIntegrable I.intervalIntegrable]
      --> ⊢ … ≤ (∫ (x : ℝ) in 0..me n, g x) + ∫ (x : ℝ) in me n..me (n + 1), g x
      have i:=ih (by omega)
      --> i : -qf (mm a l n) (R (me n)) (acc a l 0 n R) (acc a l 1 n R) ≤ ∫ (r : ℝ) in 0..me n, g r
      simp only [acc,sum_range_succ,intervalIntegral.integral_same,mul_zero,add_zero] at this i ⊢
      --> i : -qf (mm a l n) (R (me n)) (∑ i ∈ range n, gg a l 0 i * ∫ (r : ℝ) in me i..me (i + 1), R r) (∑ i ∈ range n, gg a l 1 i * ∫ (r : ℝ) in me i..me (i + 1), R r) ≤ ∫ (r : ℝ) in 0..me n, g r
      --> ⊢ -qf (mm a l (n + 1)) (R (me (n + 1))) ((∑ i ∈ range n, gg a l 0 i * ∫ (r : ℝ) in me i..me (i + 1), R r) + gg a l 0 n * ∫ (r : ℝ) in me n..me (n + 1), R r) ((∑ i ∈ range n, gg a l 1 i * ∫ (r : ℝ) in me i..me (i + 1), R r) + gg a l 1 n * ∫ (r : ℝ) in me n..me (n + 1), R r) ≤ …
      linarith
  have t:0≤∫r in Set.Ioi (me 40000),g r:=setIntegral_nonneg measurableSet_Ioi fun r (hr:_< r)=>by
    --> r : ℝ;  hr : me 40000 < r  ⊢ 0 ≤ g r
    have:=mep h le_rfl; have:=ram0 h 0 ha r; have:=ram_anti h (j:=2) (by omega) ha hr.le
    --> this✝¹ : 0 < me 40000;  this✝ : 0 ≤ ram 0 a r;  this : ram 2 a r ≤ ram 2 a (me 40000)
    have u:ram 2 a r/√(2*π)+zz a/r≤ rf 1 a:=le_trans (by gcongr) far
    have:0≤ vr a r:=by unfold vr vl; /-> ⊢ 0 ≤ scr a r + ram 1 a r - ram 2 a r / √(2 * π) - zz a / r -/ linarith [scr0 h ha r,ram_ge h (j:=1) (by omega) ha r]
    simp only [g,den]; /-> ⊢ 0 ≤ ram 0 a r * ((r ^ 2 * deriv R r ^ 2 + ↑l * (↑l + 1) * R r ^ 2) / 2) + r ^ 2 * vr a r * R r ^ 2 -/ positivity
  change _≤∫r in Set.Ioi 0,g r
  --> ⊢ -(acc a l 0 40000 R ^ 2 + acc a l 1 40000 R ^ 2) ≤ ∫ (r : ℝ) in Set.Ioi 0, g r
  rw [←intervalIntegral.integral_interval_add_Ioi (b:=me 40000) I.integrableOn I.integrableOn]
  --> ⊢ … ≤ (∫ (x : ℝ) in 0..me 40000, g x) + ∫ (x : ℝ) in Set.Ioi (me 40000), g x ∂volume
  have k:=K _ le_rfl
  --> k : -qf (mm a l 40000) (R (me 40000)) (acc a l 0 40000 R) (acc a l 1 40000 R) ≤ ∫ (r : ℝ) in 0..me 40000, g r
  obtain ⟨_,p,q,u,v⟩:=en a ha l hl
  --> left✝ : zz a * me 0 ^ 2 ≤ mm a l 0 0 0;  p : mm a l 40000 1 1 ≤ 1;  q : mm a l 40000 2 2 ≤ 1
  --> u : mm a l 40000 1 2 = 0;  v : ∀ k < 3, mm a l 40000 0 k = 0
  rw [qf,u,v 0 (by omega),v 1 (by omega),v 2 (by omega)] at k
  --> k : -(0 * (R (me 40000) * R (me 40000)) + mm a l 40000 1 1 * (acc a l 0 40000 R * acc a l 0 40000 R) + mm a l 40000 2 2 * (acc a l 1 40000 R * acc a l 1 40000 R) + 2 * 0 * (R (me 40000) * acc a l 0 40000 R) + 2 * 0 * (R (me 40000) * acc a l 1 40000 R) + 2 * 0 * (acc a l 0 40000 R * acc a l 1 40000 R)) ≤ ∫ (r : ℝ) in 0..me 40000, g r
  generalize acc a l 0 40000 R=x at *
  --> x : ℝ
  --> k : -(0 * (R (me 40000) * R (me 40000)) + mm a l 40000 1 1 * (x * x) + … + 2 * 0 * (R (me 40000) * x) + … + 2 * 0 * (x * acc a l 1 40000 R)) ≤ ∫ (r : ℝ) in 0..me 40000, g r
  --> ⊢ -(x ^ 2 + acc a l 1 40000 R ^ 2) ≤ …
  generalize acc a l 1 40000 R=y at *
  --> y : ℝ
  --> k : -(… + mm a l 40000 2 2 * (y * y) + 2 * 0 * (R (me 40000) * x) + 2 * 0 * (R (me 40000) * y) + 2 * 0 * (x * y)) ≤ ∫ (r : ℝ) in 0..me 40000, g r
  --> ⊢ -(x ^ 2 + y ^ 2) ≤ (∫ (x : ℝ) in 0..me 40000, g x) + ∫ (x : ℝ) in Set.Ioi (me 40000), g x ∂volume
  linear_combination k+t+x^2*p+y^2*q
noncomputable def stp (n:ℕ) (g:ℕ→ℝ) (r:ℝ) := ∑i∈range n,(Set.Ioc (me i) (me (i+1))).indicator (fun r=>g i/r^2) r
lemma stpc (h:B.Facts) {n} (hn:n≤40000) (r) : (∀f:ℕ→ℝ→ℝ,∑i∈range n,(Set.Ioc (me i) (me (i+1))).indicator (f i) r=0) ∨ ∃k< n,r∈Set.Ioc (me k) (me (k+1)) ∧ ∀f:ℕ→ℝ→ℝ,∑i∈range n,(Set.Ioc (me i) (me (i+1))).indicator (f i) r=f k r := by
  by_cases e:∃k< n,r∈Set.Ioc (me k) (me (k+1))
  --> e : ∃ k < n, r ∈ Set.Ioc (me k) (me (k + 1))
  · obtain ⟨k,hk,m⟩:=e
    --> k : ℕ;  hk : k < n;  m : r ∈ Set.Ioc (me k) (me (k + 1))
    refine .inr ⟨k,hk,m,fun f=>?_⟩
    --> f : ℕ → ℝ → ℝ
    rw [sum_eq_single_of_mem k (mem_range.2 hk),Set.indicator_of_mem m]
    --> ⊢ ∀ b ∈ range n, b ≠ k → (Set.Ioc (me b) (me (b + 1))).indicator (f b) r = 0
    refine fun i hi ne=>Set.indicator_of_notMem (fun u=>?_) _
    --> i : ℕ;  hi : i ∈ range n;  ne : i ≠ k;  u : r ∈ Set.Ioc (me i) (me (i + 1))  ⊢ False
    have:=mem_range.1 hi
    --> this : i < n
    rcases ne.lt_or_gt with c|c
    --> c : i < k
    · linarith [mem h (i:=i+1) c (by omega),u.2,m.1]
    --> c : k < i
    · linarith [mem h (i:=k+1) c (by omega),u.1,m.2]
  --> e : ¬∃ k < n, r ∈ Set.Ioc (me k) (me (k + 1))
  · exact .inl fun f=>sum_eq_zero fun i hi=>Set.indicator_of_notMem (fun u=>e ⟨i,mem_range.1 hi,u⟩) _
lemma stpi (h:B.Facts) {n} (hn:n≤40000) (f:ℕ→ℝ→ℝ) (c:∀i,Continuous (f i)) : IntegrableOn (fun r=>∑i∈range n,(Set.Ioc (me i) (me (i+1))).indicator (f i) r) (Set.Ioi 0) ∧ ∫r in Set.Ioi 0,∑i∈range n,(Set.Ioc (me i) (me (i+1))).indicator (f i) r=∑i∈range n,∫r in me i..me (i+1),f i r := by
  have I (i):Integrable ((Set.Ioc (me i) (me (i+1))).indicator (f i)) (volume.restrict (Set.Ioi 0)):=((c i).integrableOn_Ioc.integrable_indicator measurableSet_Ioc)
  refine ⟨integrable_finset_sum _ fun i _=>I i,?_⟩
  --> ⊢ ∫ (r : ℝ) in Set.Ioi 0, ∑ i ∈ range n, (Set.Ioc (me i) (me (i + 1))).indicator (f i) r = ∑ i ∈ range n, ∫ (r : ℝ) in me i..me (i + 1), f i r
  rw [integral_finsetSum _ fun i _=>I i]
  --> ⊢ ∑ i ∈ range n, ∫ (a : ℝ) in Set.Ioi 0, … (f i) a = …
  refine sum_congr rfl fun i hi=>?_
  --> i : ℕ;  hi : i ∈ range n
  --> ⊢ ∫ (a : ℝ) in Set.Ioi 0, (Set.Ioc (me i) (me (i + 1))).indicator (f i) a = ∫ (r : ℝ) in me i..me (i + 1), f i r
  have l:=(mem_range.1 hi).trans_le hn
  --> l : i < 40000
  rw [setIntegral_indicator measurableSet_Ioc,intervalIntegral.integral_of_le (h.2.2.2.1 i l).le,Set.inter_eq_right.2]
  --> ⊢ Set.Ioc (me i) (me (i + 1)) ⊆ Set.Ioi 0
  exact fun r hr=>(mep h l.le).trans hr.1
lemma stpo (h:B.Facts) {n} (hn:n≤40000) (a l j) {R:ℝ→ℝ} (c:Continuous R) : ∫r in Set.Ioi 0,r^2*(stp n (gg a l j) r*R r)=acc a l j n R := by
  simp only [acc,←intervalIntegral.integral_const_mul]
  --> ⊢ … = ∑ x ∈ range n, ∫ (x_1 : ℝ) in me x..me (x + 1), gg a l j x * R x_1
  rw [←(stpi h hn (fun i r=>gg a l j i*R r) (by fun_prop)).2]
  --> ⊢ … = ∫ (r : ℝ) in Set.Ioi 0, ∑ i ∈ range n, (Set.Ioc (me i) (me (i + 1))).indicator (fun r => gg a l j i * R r) r
  congr 1; ext r; unfold stp
  --> r : ℝ
  --> ⊢ r ^ 2 * ((∑ i ∈ range n, … (fun r => gg a l j i / r ^ 2) r) * R r) = ∑ i ∈ range n, (Set.Ioc (me i) (me (i + 1))).indicator (fun r => gg a l j i * R r) r
  rcases stpc h hn r with e|⟨k,hk,m,e⟩ <;> rw [e,e]
  --> e : ∀ (f : ℕ → ℝ → ℝ), ∑ i ∈ range n, (Set.Ioc (me i) (me (i + 1))).indicator (f i) r = 0
  --> ⊢ r ^ 2 * (0 * R r) = 0
  · simp
  --> k : ℕ;  hk : k < n;  m : r ∈ Set.Ioc (me k) (me (k + 1))
  --> e : ∀ (f : ℕ → ℝ → ℝ), ∑ i ∈ range n, (Set.Ioc (me i) (me (i + 1))).indicator (f i) r = f k r
  --> ⊢ r ^ 2 * (gg a l j k / r ^ 2 * R r) = gg a l j k * R r
  · have:0< r:=(mep h (by omega)).trans m.1
    field_simp
lemma stpn (h:B.Facts) {n} (hn:n≤40000) (g) : ∫r in Set.Ioi 0,r^2*(stp n g r*stp n g r)≤∑i∈range n,(me (i+1)-me i)*(g i^2/me i^2) := by
  obtain ⟨I,e⟩:=stpi h hn (fun i _=>g i^2/me i^2) (by fun_prop)
  --> I : IntegrableOn (fun r => ∑ i ∈ range n, (Set.Ioc (me i) (me (i + 1))).indicator (fun x => g i ^ 2 / me i ^ 2) r) (Set.Ioi 0) volume
  --> e : ∫ (r : ℝ) in Set.Ioi 0, ∑ i ∈ range n, (Set.Ioc (me i) (me (i + 1))).indicator (fun x => g i ^ 2 / me i ^ 2) r = ∑ i ∈ range n, ∫ (r : ℝ) in me i..me (i + 1), g i ^ 2 / me i ^ 2
  simp only [intervalIntegral.integral_const,smul_eq_mul] at e
  --> e : … = ∑ x ∈ range n, (me (x + 1) - me x) * (g x ^ 2 / me x ^ 2)
  rw [←e]
  --> ⊢ … ≤ ∫ (r : ℝ) in Set.Ioi 0, ∑ i ∈ range n, (Set.Ioc (me i) (me (i + 1))).indicator (fun x => g i ^ 2 / me i ^ 2) r
  refine integral_mono_of_nonneg (.of_forall fun r=>mul_nonneg (sq_nonneg _) (mul_self_nonneg _)) I (.of_forall fun r=>?_)
  --> r : ℝ  ⊢ (fun r => r ^ 2 * (stp n g r * stp n g r)) r ≤ (fun r => …) r
  simp only [stp]
  --> ⊢ r ^ 2 * ((∑ i ∈ range n, … (fun r => g i / r ^ 2) r) * ∑ i ∈ range n, (Set.Ioc (me i) (me (i + 1))).indicator (fun r => g i / r ^ 2) r) ≤ ∑ i ∈ range n, (Set.Ioc (me i) (me (i + 1))).indicator (fun x => g i ^ 2 / me i ^ 2) r
  rcases stpc h hn r with e|⟨k,hk,⟨m,_⟩,e⟩ <;> rw [e,e]
  --> e : ∀ (f : ℕ → ℝ → ℝ), ∑ i ∈ range n, (Set.Ioc (me i) (me (i + 1))).indicator (f i) r = 0
  --> ⊢ r ^ 2 * (0 * 0) ≤ 0
  · simp
  --> k : ℕ;  hk : k < n
  --> e : ∀ (f : ℕ → ℝ → ℝ), ∑ i ∈ range n, (Set.Ioc (me i) (me (i + 1))).indicator (f i) r = f k r
  --> m : me k < r;  right✝ : r ≤ me (k + 1)  ⊢ r ^ 2 * (g k / r ^ 2 * (g k / r ^ 2)) ≤ g k ^ 2 / me k ^ 2
  · have p:=mep h (i:=k) (by omega); have:=p.trans m
    --> p : 0 < me k;  this : 0 < r
    calc _=g k^2/r^2:=by field_simp
      _≤_:=by gcongr
lemma stpr (h:B.Facts) {n} (hn:n≤40000) (g l m) (c:Space) : Rapid fun x=>timesHarmonic (stp n g) l m (x-c) := by
  simp only [timesHarmonic,stp,sum_mul]
  --> ⊢ Rapid fun x => ∑ i ∈ range n, (Set.Ioc (me i) (me (i + 1))).indicator (fun r => g i / r ^ 2) ‖x - c‖ * solidHarmonic l m (‖x - c‖⁻¹ • (x - c))
  refine Rapid.sum _ fun i hi=>?_
  --> i : ℕ;  hi : i ∈ range n  ⊢ Rapid fun x => …
  have p:=mep h ((mem_range.1 hi).le.trans hn)
  --> p : 0 < me i
  have H:Continuous (solidHarmonic l m):=by fun_prop
  refine ⟨Measurable.mul ((Measurable.indicator (by fun_prop) measurableSet_Ioc).comp (by fun_prop)) (H.measurable.comp (by fun_prop)),fun k=>?_⟩
  --> k : ℕ  ⊢ ∃ C, ∀ (x : Space), (1 + ‖x‖) ^ k * |…| ≤ C
  have K:IsCompact (Metric.closedBall c (me (i+1))∩{x|me i≤‖x-c‖}):=(isCompact_closedBall _ _).inter_right (isClosed_le (by fun_prop) (by fun_prop))
  obtain ⟨C,b⟩:=K.bddAbove_image (f:=fun x=>(1+‖x‖)^k*|g i/‖x-c‖^2*solidHarmonic l m (‖x-c‖⁻¹•(x-c))|) (fun x hx=>by
    --> x : Space;  hx : x ∈ Metric.closedBall c (me (i + 1)) ∩ {x | me i ≤ ‖x - c‖}
    --> ⊢ ContinuousWithinAt (fun x => (1 + ‖x‖) ^ k * |g i / ‖x - c‖ ^ 2 * …|) (Metric.closedBall c (me (i + 1)) ∩ {x | me i ≤ ‖x - c‖}) x
    have:0<‖x-c‖:=p.trans_le hx.2
    apply ContinuousAt.continuousWithinAt; /-> ⊢ ContinuousAt (fun x => (1 + ‖x‖) ^ k * |g i / ‖x - c‖ ^ 2 * solidHarmonic l m (‖x - c‖⁻¹ • (x - c))|) x -/ fun_prop (disch:=positivity))
  --> C : ℝ
  --> b : C ∈ upperBounds ((fun x => (1 + ‖x‖) ^ k * |g i / ‖x - c‖ ^ 2 * solidHarmonic l m (‖x - c‖⁻¹ • (x - c))|) '' (Metric.closedBall c (me (i + 1)) ∩ {x | me i ≤ ‖x - c‖}))
  refine ⟨max C 0,fun x=>?_⟩
  --> x : Space  ⊢ … ≤ max C 0
  by_cases e:‖x-c‖∈Set.Ioc (me i) (me (i+1))
  --> e : ‖x - c‖ ∈ Set.Ioc (me i) (me (i + 1))
  · rw [Set.indicator_of_mem e]; /-> ⊢ (1 + ‖x‖) ^ k * |g i / ‖x - c‖ ^ 2 * solidHarmonic l m (‖x - c‖⁻¹ • (x - c))| ≤ max C 0 -/ exact le_max_of_le_left (b ⟨x,⟨mem_closedBall_iff_norm.2 e.2,e.1.le⟩,rfl⟩)
  --> e : ‖x - c‖ ∉ Set.Ioc (me i) (me (i + 1))
  · rw [Set.indicator_of_notMem e]; /-> ⊢ (1 + ‖x‖) ^ k * |0 * solidHarmonic l m (‖x - c‖⁻¹ • (x - c))| ≤ max C 0 -/ simp
noncomputable def pos (a:ℕ):Space:=!₂[nx a 0,nx a 1,nx a 2]
lemma sp4 (a) : sp a<4 := by unfold sp; /-> ⊢ (if a < 3 then a else if a = 3 then 0 else 3) < 4 -/ split_ifs <;> omega
lemma treeok (h:B.Facts) {j} (hj:j<3) (x:Space) (d) : ∀X Y Z H,tree d j X Y Z H=0 → |x 0-X|≤H → |x 1-Y|≤H → |x 2-Z|≤H → ∑a∈range 7,ram j (sp a) ‖x-pos a‖≤ par j := by
  induction d with
  --> ⊢ ∀ (X Y Z H : ℝ), tree 0 j X Y Z H = 0 → …
  | zero => intro X Y Z H t; rw [tree] at t; /-> X Y Z H : ℝ;  t : (if 0 = 0 then 1 else if ub j X Y Z H < par j then 0 else ∑ a ∈ range 2, ∑ b ∈ range 2, ∑ c ∈ range 2, tree (0 - 1) j (X + (↑a - 1 / 2) * H) (Y + (↑b - 1 / 2) * H) (Z + (↑c - 1 / 2) * H) (H / 2)) = 0 -/ simp at t
  | succ d ih =>
    --> ih : ∀ (X Y Z H : ℝ), tree d j X Y Z H = 0 → |x.ofLp 0 - X| ≤ H → |x.ofLp 1 - Y| ≤ H → |x.ofLp 2 - Z| ≤ H → ∑ a ∈ range 7, ram j (sp a) ‖x - pos a‖ ≤ par j
    --> ⊢ ∀ (X Y Z H : ℝ), tree (d + 1) j X Y Z H = 0 → …
    intro X Y Z H t p q r
    --> X Y Z H : ℝ;  t : tree (d + 1) j X Y Z H = 0;  p : |x.ofLp 0 - X| ≤ H;  q : |x.ofLp 1 - Y| ≤ H
    --> r : |x.ofLp 2 - Z| ≤ H
    rw [tree] at t
    --> t : (if d + 1 = 0 then 1 else if ub j X Y Z H < par j then 0 else ∑ a ∈ range 2, ∑ b ∈ range 2, ∑ c ∈ range 2, tree (d + 1 - 1) j (X + (↑a - 1 / 2) * H) (Y + (↑b - 1 / 2) * H) (Z + (↑c - 1 / 2) * H) (H / 2)) = 0
    simp only [Nat.add_one_ne_zero,if_false,dite_false] at t
    --> t : (if ub j X Y Z H < par j then 0 else …) = 0
    split_ifs at t with u
    --> u : ub j X Y Z H < par j;  t : 0 = 0
    · refine le_trans (sum_le_sum fun a _=>ram_anti h hj (sp4 a) ?_) u.le
      --> a : ℕ;  x✝ : a ∈ range 7
      --> ⊢ √(bd (X - nx a 0) H ^ 2 + bd (Y - nx a 1) H ^ 2 + bd (Z - nx a 2) H ^ 2) ≤ ‖x - pos a‖
      have b {x X:ℝ} (p:|x-X|≤H) (c):bd (X-c) H^2≤(x-c)^2:=by
        rw [←sq_abs (x-c)]
        --> ⊢ bd (X - c) H ^ 2 ≤ |x - c| ^ 2
        exact pow_le_pow_left₀ (le_max_left _ _) (max_le (abs_nonneg _) (by linarith [abs_sub_le X x c,abs_sub_comm x X])) 2
      rw [EuclideanSpace.norm_eq]; apply sqrt_le_sqrt
      --> ⊢ bd (X - nx a 0) H ^ 2 + bd (Y - nx a 1) H ^ 2 + bd (Z - nx a 2) H ^ 2 ≤ ∑ i, ‖(x - pos a).ofLp i‖ ^ 2
      simpa [Fin.sum_univ_three,pos] using add_le_add (add_le_add (b p (nx a 0)) (b q (nx a 1))) (b r (nx a 2))
    --> u : ¬ub j X Y Z H < par j
    --> t : ∑ a ∈ range 2, ∑ b ∈ range 2, ∑ c ∈ range 2, tree (d + 1 - 1) j (X + (↑a - 1 / 2) * H) (Y + (↑b - 1 / 2) * H) (Z + (↑c - 1 / 2) * H) (H / 2) = 0
    · have b {x X:ℝ} (p:|x-X|≤H):∃a∈range 2,|x-(X+((a:ℕ)-1/2)*H)|≤H/2:=by
        rw [abs_le] at p
        --> p : -H ≤ x - X ∧ x - X ≤ H
        rcases le_total x X with c|c
        --> c : x ≤ X
        · exact ⟨0,by simp,by rw [abs_le]; push_cast; /-> ⊢ -(H / 2) ≤ x - (X + (0 - 1 / 2) * H) ∧ x - (X + (0 - 1 / 2) * H) ≤ H / 2 -/ constructor <;> linarith⟩
        --> c : X ≤ x
        · exact ⟨1,by simp,by rw [abs_le]; push_cast; /-> ⊢ -(H / 2) ≤ x - (X + (1 - 1 / 2) * H) ∧ x - (X + (1 - 1 / 2) * H) ≤ H / 2 -/ constructor <;> linarith⟩
      obtain ⟨⟨a,A,p⟩,⟨e,E,q⟩,c,C,r⟩:=And.intro (b p) (And.intro (b q) (b r))
      --> a : ℕ;  A : a ∈ range 2;  p : |x.ofLp 0 - (X + (↑a - 1 / 2) * H)| ≤ H / 2;  e : ℕ;  E : e ∈ range 2
      --> q : |x.ofLp 1 - (Y + (↑e - 1 / 2) * H)| ≤ H / 2;  c : ℕ;  C : c ∈ range 2
      --> r : |x.ofLp 2 - (Z + (↑c - 1 / 2) * H)| ≤ H / 2
      exact ih _ _ _ _ (sum_eq_zero_iff.1 (sum_eq_zero_iff.1 (sum_eq_zero_iff.1 t a A) e E) c C) p q r
lemma part (h:B.Facts) (j) (hj:j<2) (x:Space) : ∑a∈range 7,ram j (sp a) ‖x-pos a‖≤ par j := by
  obtain ⟨t,f⟩:=h.2.2.2.2.1 j hj
  --> t : tree 18 j 0 0 0 16 = 0;  f : ∑ a ∈ range 7, ram j (sp a) 8 ≤ par j
  by_cases c:∀k,|x k-0|≤16
  --> c : ∀ (k : Fin 3), |x.ofLp k - 0| ≤ 16
  · exact treeok h (by omega) x _ _ _ _ _ t (c 0) (c 1) (c 2)
  --> c : ¬∀ (k : Fin 3), |x.ofLp k - 0| ≤ 16
  push Not at c
  --> c : ∃ k, 16 < |x.ofLp k - 0|
  obtain ⟨k,c⟩:=c
  --> k : Fin 3;  c : 16 < |x.ofLp k - 0|
  refine le_trans (sum_le_sum fun a ha=>ram_anti h (by omega) (sp4 a) ?_) f
  --> a : ℕ;  ha : a ∈ range 7  ⊢ 8 ≤ ‖x - pos a‖
  have u:|pos a k-0|≤8:=by
    have:=mem_range.1 ha
    --> this : a < 7
    interval_cases a <;> fin_cases k <;> norm_num [pos,nx,abs_le]
  have v:|x k-pos a k|≤‖x-pos a‖:=PiLp.norm_apply_le (x-pos a) k
  linarith [abs_sub_le (x k) (pos a k) 0]
end
end

-- Module L
def L.Facts : Prop :=
  (∀ «a» : ℕ, «a» < (4 : ℕ) → (∀ «j» : ℕ, «j» < (2 : ℕ) → (∀ «i» : ℕ, «i» < (40000 : ℕ) → ((Numerics.«gg» «a» (2 : ℕ) «j» «i») = (0 : ℝ))))) ∧
  ((-(368.632 : ℝ)) ≤ ((((Numerics.«enuc» - (Numerics.«dself» / (2 : ℝ))) - ((2 : ℝ) * Numerics.«trc»)) - ((34 : ℝ) * ((Numerics.«par» (1 : ℕ)) + ((Numerics.«par» (2 : ℕ)) / (Real.sqrt ((2 : ℝ) * Real.pi)))))))) ∧
  True
section
section
open QM Numerics Finset Real
lemma slowr {f:ℝ→ℝ} (c:Continuous f) (C) (b:∀r≥0,|f r|≤C) (p:Space) : Slow fun x=>f ‖x-p‖ :=
  ⟨by fun_prop,C,0,fun x=>by simpa using b _ (norm_nonneg _)⟩
lemma rams (h:B.Facts) (j a) (hj:j<3) : Slow fun x=>ram j (sp a) ‖x-pos a‖ :=
  slowr (ramc _ _) (ram j (sp a) 0) (fun r hr=>by rw [abs_of_nonneg (ram0 h j (sp4 a) r)]; exact ram_anti h hj (sp4 a) hr) _
noncomputable def va (a) (x:Space):=vr (sp a) ‖x-pos a‖
lemma vaw (h:B.Facts) (a) : Weight (va a) := by
  have A:=sp4 a
  --> A : sp a < 4
  have:=slowr (vlc h A) (scr (sp a) 0+ram 1 (sp a) 0+ram 2 (sp a) 0/√(2*π)) (fun r hr=>by
    --> r : ℝ;  hr : r ≥ 0  ⊢ |vl (sp a) r r| ≤ scr (sp a) 0 + ram 1 (sp a) 0 + ram 2 (sp a) 0 / √(2 * π)
    have p:=scr0 h A r; have q:=ram0 h 1 A r; have:=ram0 h 2 A r
    --> p : 0 ≤ scr (sp a) r;  q : 0 ≤ ram 1 (sp a) r;  this : 0 ≤ ram 2 (sp a) r
    refine (abs_sub _ _).trans ?_
    --> ⊢ |scr (sp a) r + ram 1 (sp a) r| + |ram 2 (sp a) r / √(2 * π)| ≤ …
    rw [abs_of_nonneg (add_nonneg p q),abs_of_nonneg (by positivity)]
    --> ⊢ scr (sp a) r + ram 1 (sp a) r + ram 2 (sp a) r / √(2 * π) ≤ …
    gcongr
    --> ⊢ scr (sp a) r ≤ scr (sp a) 0
    exacts [scra h A le_rfl hr,ram_anti h (by omega) A hr,ram_anti h (by omega) A hr]) (pos a)
  --> this : Slow fun x => vl (sp a) ‖x - pos a‖ ‖x - pos a‖
  have k (f:Space→ℝ) (s:Slow f):Weight fun x=>f x-zz (sp a)/‖x-pos a‖:=by fun_prop
  exact k _ this
noncomputable def pj (a l:ℕ) (m:ℤ) (j:ℕ) (x:Space):=timesHarmonic (stp 40000 (gg (sp a) l j)) l m (x-pos a)
lemma pjr (h:B.Facts) (a l m j) : Rapid (pj a l m j):=stpr h le_rfl _ _ _ _
noncomputable def vt (x:Space):=∑a∈range 7,va a x
lemma vtw (h:B.Facts):Weight vt:=by have:=vaw h; unfold vt; /-> this : ∀ (a : ℕ), Weight (va a)  ⊢ Weight fun x => ∑ a ∈ range 7, va a x -/ fun_prop
lemma oneb (h:B.Facts) (hz:∀a<4,∀j<2,∀i<40000,gg a 2 j i=0) {u:Space→ℝ} (T:Test u) : 0≤ form₁ vt u u+∑a∈range 7,∑l∈range 2,∑m∈Icc (-l:ℤ) l,∑j∈range 2,(∫x,pj a l m j x*u x)^2 := by
  have G:Integrable fun x=>gradSq u x/2:=by fun_prop
  have I (a):Integrable fun x=>ram 0 (sp a) ‖x-pos a‖*(gradSq u x/2)+va a x*u x^2:=by
    have:=vaw h a
    --> this : Weight (va a)
    have k (f:Space→ℝ) (s:Slow f):Integrable fun x=>f x*(gradSq u x/2)+va a x*u x^2:=by fun_prop
    exact k _ (rams h 0 a (by omega))
  have A (a):-∑l∈range 2,∑m∈Icc (-l:ℤ) l,∑j∈range 2,(∫x,pj a l m j x*u x)^2≤∫x,ram 0 (sp a) ‖x-pos a‖*(gradSq u x/2)+va a x*u x^2:=by
    have A:=sp4 a
    --> A : sp a < 4
    refine le_trans ?_ (sum_radialEnergy_le (v:=vr (sp a)) (pos a) 2 T (fun r _=>ram0 h 0 A r) (ramc _ _).locallyIntegrable (vrc h A).locallyIntegrable (ramc _ _).measurable ((vlc h A).measurable.sub (by fun_prop)) fun R t=>?_)
    --> ⊢ … ≤ ∑ l ∈ range 2, ∑ m ∈ Icc (-↑l) ↑l, radialEnergy (ram 0 (sp a)) (vr (sp a)) l (partialWave (pos a) l m u)
    · rw [←sum_neg_distrib]; refine sum_le_sum fun l hl=>?_
      --> l : ℕ;  hl : l ∈ range 2
      --> ⊢ -∑ m ∈ Icc (-↑l) ↑l, ∑ j ∈ range 2, (∫ (x : Space), pj a l m j x * u x) ^ 2 ≤ ∑ m ∈ Icc (-↑l) ↑l, radialEnergy (ram 0 (sp a)) (vr (sp a)) l (partialWave (pos a) l m u)
      rw [←sum_neg_distrib]; refine sum_le_sum fun m _=>?_
      --> m : ℤ;  x✝ : m ∈ Icc (-↑l) ↑l
      --> ⊢ -∑ j ∈ range 2, (∫ (x : Space), pj a l m j x * u x) ^ 2 ≤ radialEnergy (ram 0 (sp a)) (vr (sp a)) l (partialWave (pos a) l m u)
      have t:=test_partialWave T (pos a) l m
      --> t : Test (partialWave (pos a) l m u)
      have e (j):∫x,pj a l m j x*u x=acc (sp a) l j 40000 (partialWave (pos a) l m u):=by
        have:=pjr h a l m j
        --> this : Rapid (pj a l m j)
        have i:Integrable fun x=>pj a l m j x*u x:=by fun_prop
        exact (integral_timesHarmonic_mul _ i).trans (stpo h le_rfl _ _ _ t.smooth.continuous)
      rw [sum_range_succ,sum_range_one,e,e]
      --> ⊢ -(acc (sp a) l 0 40000 (partialWave (pos a) l m u) ^ 2 + acc (sp a) l 1 40000 (partialWave (pos a) l m u) ^ 2) ≤ …
      exact radial h A (by have:=mem_range.1 hl; omega) t
    --> R : ℝ → ℝ;  t : Test R  ⊢ 0 ≤ radialEnergy (ram 0 (sp a)) (vr (sp a)) 2 R
    · have z (j) (hj:j<2):acc (sp a) 2 j 40000 R=0:=sum_eq_zero fun i hi=>by rw [hz _ A j hj i (mem_range.1 hi),zero_mul]
      simpa [z] using radial h A (l:=2) (by omega) t
  have S:=sum_le_sum fun a (_:a∈range 7)=>A a
  --> S : ∑ i ∈ range 7, -∑ l ∈ range 2, ∑ m ∈ Icc (-↑l) ↑l, ∑ j ∈ range 2, (∫ (x : Space), pj i l m j x * u x) ^ 2 ≤ ∑ i ∈ range 7, ∫ (x : Space), ram 0 (sp i) ‖x - pos i‖ * (gradSq u x / 2) + va i x * u x ^ 2
  rw [sum_neg_distrib,←integral_finsetSum _ fun a _=>I a] at S
  --> S : -∑ x ∈ range 7, ∑ l ∈ range 2, ∑ m ∈ Icc (-↑l) ↑l, ∑ j ∈ range 2, (∫ (x_1 : Space), pj x l m j x_1 * u x_1) ^ 2 ≤ ∫ (a : Space), ∑ i ∈ range 7, (ram 0 (sp i) ‖a - pos i‖ * (gradSq u a / 2) + va i a * u a ^ 2)
  have:=vtw h
  --> this : Weight vt
  refine neg_le_iff_add_nonneg.1 (S.trans (integral_mono (integrable_finset_sum _ fun a _=>I a) (by fun_prop) fun x=>?_))
  --> x : Space
  --> ⊢ ∑ i ∈ range 7, (ram 0 (sp i) ‖x - pos i‖ * (gradSq u x / 2) + va i x * u x ^ 2) ≤ ∑ k, pd (unit k) u x * pd (unit k) u x / 2 + vt x * (u x * u x)
  simp only [sum_add_distrib,←sum_mul,←sum_div,←sq,vt,gradSq]
  --> ⊢ (∑ i ∈ range 7, ram 0 (sp i) ‖x - pos i‖) * ((∑ k, pd (unit k) u x ^ 2) / 2) + (∑ i ∈ range 7, va i x) * u x ^ 2 ≤ (∑ k, pd (unit k) u x ^ 2) / 2 + (∑ i ∈ range 7, va i x) * u x ^ 2
  exact add_le_add (mul_le_of_le_one_left (by positivity) ((part h 0 (by omega) x).trans h.2.2.1.2.1)) le_rfl
lemma potl (h:B.Facts) (x:Config 34) (d:∀i j,i≠j→x i≠x j) : ∑i,vt (x i)+(enuc-dself/2-34*(par 1+par 2/√(2*π)))≤(molecule 34 17 nuclei).potential x := by
  let t:=fun i=>par 2+∑a∈range 7,ram 2 (sp a) ‖x i-pos a‖
  have p:=h.2.2.1.1
  --> p : 0 < par 2
  have tp (i):0< t i:=add_pos_of_pos_of_nonneg p (sum_nonneg fun a _=>ram0 h 2 (sp4 a) _)
  have O:=(onsager_clouds x (w:=fun i=>1/t i^2) (fun i=>by have:=tp i; positivity) (range 7×ˢrange 12) (fun a=>qq (sp a.1) a.2) (fun a=>pos a.1) (v:=fun a=>vv a.2) (fun a ha=>(h.2.1 _ (mem_range.1 (mem_product.1 ha).2)).1)).trans (sum_le_sum fun i _=>sum_le_sum fun j hj=>softCoulomb_le _ (norm_pos_iff.2 (sub_ne_zero.2 (d i j (mem_Iio.1 hj).ne'))))
  --> O : ∑ i, (∑ a ∈ range 7 ×ˢ range 12, qq (sp a.1) a.2 * softCoulomb (1 / √(1 / t i ^ 2 + vv a.2)) ‖x i - pos a.1‖ - 1 / √(2 * π * (1 / t i ^ 2))) - (∑ a ∈ range 7 ×ˢ range 12, ∑ b ∈ range 7 ×ˢ range 12, qq (sp a.1) a.2 * softCoulomb (1 / √(vv a.2 + vv b.2)) ‖pos a.1 - pos b.1‖ * qq (sp b.1) b.2) / 2 ≤ ∑ i, ∑ i_1 < i, 1 / ‖x i - x i_1‖
  have D (a b):‖pos a-pos b‖=di a b:=by simp [EuclideanSpace.norm_eq,di,pos,Fin.sum_univ_three,sum_range_succ]
  simp only [sum_product,D,←sofe] at O
  --> O : ∑ x_1, (∑ x_2 ∈ range 7, ∑ x_3 ∈ range 12, qq (sp x_2) x_3 * sof (1 / √(1 / t x_1 ^ 2 + vv x_3)) ‖x x_1 - pos x_2‖ - 1 / √(2 * π * (1 / t x_1 ^ 2))) - (∑ x ∈ range 7, ∑ x_1 ∈ range 12, ∑ x_2 ∈ range 7, ∑ x_3 ∈ range 12, qq (sp x) x_1 * sof (1 / √(vv x_1 + vv x_3)) (di x x_2) * qq (sp x_2) x_3) / 2 ≤ ∑ i, ∑ i_1 < i, 1 / ‖x i - x i_1‖
  change _-dself/2≤_ at O
  --> O : … - dself / 2 ≤ ∑ i, ∑ i_1 < i, 1 / ‖x i - x i_1‖
  have K (i):vt (x i)+∑a∈range 7,nz a/‖x i-pos a‖-(par 1+par 2/√(2*π))≤∑a∈range 7,∑k∈range 12,qq (sp a) k*sof (1/√(1/t i^2+vv k)) ‖x i-pos a‖-1/√(2*π*(1/t i^2)):=by
    have:=tp i
    --> this : 0 < t i
    have e:1/√(2*π*(1/t i^2))=(par 2+∑a∈range 7,ram 2 (sp a) ‖x i-pos a‖)/√(2*π):=by
      rw [mul_one_div,sqrt_div (by positivity),sqrt_sq this.le,one_div_div]
    have z:∑a∈range 7,nz a/‖x i-pos a‖=∑a∈range 7,zz (sp a)/‖x i-pos a‖:=by simp [sum_range_succ,zz,sp,nz]
    have s:∑a∈range 7,scr (sp a) ‖x i-pos a‖≤∑a∈range 7,∑k∈range 12,qq (sp a) k*sof (1/√(1/t i^2+vv k)) ‖x i-pos a‖:=by
      refine sum_le_sum fun a ha=>sum_le_sum fun k hk=>?_
      --> a : ℕ;  ha : a ∈ range 7;  k : ℕ;  hk : k ∈ range 12
      --> ⊢ qq (sp a) k * sof (1 / √(1 / (par 2 + ram 2 (sp a) ‖x i - pos a‖) ^ 2 + vv k)) ‖x i - pos a‖ ≤ …
      obtain ⟨v,q⟩:=h.2.1 k (mem_range.1 hk)
      --> v : 0 < vv k;  q : ∀ a < 4, 0 ≤ qq a k
      refine mul_le_mul_of_nonneg_left ?_ (q _ (sp4 a))
      --> ⊢ sof (1 / √(1 / (par 2 + ram 2 (sp a) ‖x i - pos a‖) ^ 2 + vv k)) ‖x i - pos a‖ ≤ sof (1 / √(1 / t i ^ 2 + vv k)) ‖x i - pos a‖
      have:=ram0 h 2 (sp4 a) ‖x i-pos a‖
      --> this : 0 ≤ ram 2 (sp a) ‖x i - pos a‖
      have:par 2+ram 2 (sp a) ‖x i-pos a‖≤ t i:=add_le_add le_rfl (single_le_sum (fun a _=>ram0 h 2 (sp4 a) ‖x i-pos a‖) ha)
      rw [sofe,sofe]; apply softCoulomb_mono; /-> ⊢ 1 / √(1 / (par 2 + ram 2 (sp a) ‖x i - pos a‖) ^ 2 + vv k) ≤ 1 / √(1 / t i ^ 2 + vv k) -/ gcongr
    rw [e,z]; simp only [vt,va,vr,vl,sum_sub_distrib,sum_add_distrib,←sum_div]
    --> ⊢ ∑ x_1 ∈ range 7, scr (sp x_1) ‖x i - pos x_1‖ + ∑ x_1 ∈ range 7, ram 1 (sp x_1) ‖x i - pos x_1‖ - (∑ i_1 ∈ range 7, ram 2 (sp i_1) ‖x i - pos i_1‖) / √(2 * π) - ∑ x_1 ∈ range 7, zz (sp x_1) / ‖x i - pos x_1‖ + ∑ x_1 ∈ range 7, zz (sp x_1) / ‖x i - pos x_1‖ - (par 1 + par 2 / √(2 * π)) ≤ … - (par 2 + ∑ i_1 ∈ range 7, ram 2 (sp i_1) ‖x i - pos i_1‖) / √(2 * π)
    linear_combination s+part h 1 (by omega) (x i)
  have S:=sum_le_sum fun i (_:i∈univ)=>K i
  --> S : ∑ i, (vt (x i) + ∑ a ∈ range 7, nz a / ‖x i - pos a‖ - (par 1 + par 2 / √(2 * π))) ≤ ∑ i, (∑ a ∈ range 7, ∑ k ∈ range 12, qq (sp a) k * sof (1 / √(1 / t i ^ 2 + vv k)) ‖x i - pos a‖ - 1 / √(2 * π * (1 / t i ^ 2)))
  change _≤ coulomb nuclei x+nuclearRepulsion nuclei
  --> ⊢ … ≤ coulomb nuclei x + nuclearRepulsion nuclei
  rw [enuce,nuce]
  --> ⊢ ∑ i, vt (x i) + (enuc - dself / 2 - 34 * (par 1 + par 2 / √(2 * π))) ≤ coulomb (nucleiOf 7 nz nx) x + enuc
  simp only [coulomb,sum_nucleiOf,pos,sum_sub_distrib,sum_add_distrib,sum_const,card_univ,Fintype.card_fin,nsmul_eq_mul,Nat.cast_ofNat] at S O ⊢
  --> S : ∑ x_1, vt (x x_1) + ∑ x_1, ∑ a ∈ range 7, nz a / ‖x x_1 - !₂[nx a 0, nx a 1, nx a 2]‖ - (34 * par 1 + 34 * (par 2 / √(2 * π))) ≤ ∑ x_1, ∑ a ∈ range 7, ∑ k ∈ range 12, qq (sp a) k * sof (1 / √(1 / t x_1 ^ 2 + vv k)) ‖x x_1 - !₂[nx a 0, nx a 1, nx a 2]‖ - ∑ x, 1 / √(2 * π * (1 / t x ^ 2))
  --> O : ∑ x_1, ∑ x_2 ∈ range 7, ∑ x_3 ∈ range 12, qq (sp x_2) x_3 * sof (1 / √(1 / t x_1 ^ 2 + vv x_3)) ‖x x_1 - !₂[nx x_2 0, nx x_2 1, nx x_2 2]‖ - ∑ x, 1 / √(2 * π * (1 / t x ^ 2)) - dself / 2 ≤ ∑ i, ∑ i_1 < i, 1 / ‖x i - x i_1‖
  --> ⊢ … ≤ ∑ x_1, ∑ j < x_1, 1 / ‖x x_1 - x j‖ - ∑ x_1, ∑ x_2 ∈ range 7, nz x_2 / ‖x x_1 - !₂[nx x_2 0, nx x_2 1, nx x_2 2]‖ + enuc
  linarith
lemma lowr (h:B.Facts) (hz:L.Facts) : (-368.632:ℝ)≤(molecule 34 17 nuclei).groundEnergy := by
  have R:=regular_molecule 34 17 nuclei
  --> R : Regular (molecule 34 17 nuclei)
  refine R.le_groundEnergy_iff_states.2 fun ψ ⟨a,b,P,N⟩=>?_
  --> ψ : (Fin 34 → Space) → ℝ;  x✝ : (molecule 34 17 nuclei).IsState ψ;  a : ContDiff ℝ (↑⊤) ψ
  --> b : HasCompactSupport ψ;  P : (molecule 34 17 nuclei).Allowed ψ
  --> N : ∫ (x : Fin 34 → Space), ψ x ^ 2 = 1  ⊢ -368.632 ≤ (molecule 34 17 nuclei).energy ψ
  have T:Test ψ:=⟨a,b⟩
  have W:=vtw h
  --> W : Weight vt
  have F (s):-trc≤∑i with spin 17 i=s,((∫x,gradSqOf i ψ x)/2+∫x,vt (x i)*ψ x^2):=by
    refine le_trans ?_ (filling_squares (e:=0) (t:=range 7×ˢ(range 2).sigma fun l:ℕ=>Icc (-l:ℤ) l×ˢrange 2) (w:=fun _=>1) (f:=fun p=>pj p.1 p.2.1 p.2.2.1 p.2.2.2) s (by omega) P T W (fun _ _=>pjr h _ _ _ _) (fun _ _=>zero_le_one) fun u t=>by
      --> u : Space → ℝ;  t : Test u
      --> ⊢ 0 * ∫ (y : Space), u y ^ 2 ≤ form₁ vt u u + ∑ a ∈ range 7 ×ˢ (range 2).sigma fun l => Icc (-↑l) ↑l ×ˢ range 2, 1 * (∫ (y : Space), pj a.1 a.2.fst a.2.snd.1 a.2.snd.2 y * u y) ^ 2
      simpa only [sum_product,sum_sigma,one_mul,zero_mul] using oneb h hz.1 t)
    --> ⊢ -trc ≤ (↑(spinCount 34 17 s) * 0 - ∑ a ∈ range 7 ×ˢ (range 2).sigma fun l => Icc (-↑l) ↑l ×ˢ range 2, 1 * ∫ (y : Space), pj a.1 a.2.fst a.2.snd.1 a.2.snd.2 y ^ 2) * ∫ (x : Config 34), ψ x ^ 2
    simp only [N,sum_product,sum_sigma,one_mul,mul_one,mul_zero,zero_sub,neg_le_neg_iff,trc]
    --> ⊢ ∑ x ∈ range 7, ∑ x_1 ∈ range 2, ∑ x_2 ∈ Icc (-↑x_1) ↑x_1, ∑ x_3 ∈ range 2, ∫ (y : Space), pj x x_1 x_2 x_3 y ^ 2 ≤ ∑ a ∈ range 7, ∑ l ∈ range 2, (2 * ↑l + 1) * ∑ j ∈ range 2, nr (sp a) l j
    refine sum_le_sum fun a _=>sum_le_sum fun l _=>?_
    --> a : ℕ;  x✝¹ : a ∈ range 7;  l : ℕ;  x✝ : l ∈ range 2
    --> ⊢ ∑ x ∈ Icc (-↑l) ↑l, ∑ x_1 ∈ range 2, ∫ (y : Space), pj a l x x_1 y ^ 2 ≤ …
    refine (sum_le_card_nsmul _ _ (∑j∈range 2,nr (sp a) l j) fun m hm=>sum_le_sum fun j _=>?_).trans ?_
    --> m : ℤ;  hm : m ∈ Icc (-↑l) ↑l;  j : ℕ;  x✝ : j ∈ range 2
    --> ⊢ ∫ (y : Space), pj a l m j y ^ 2 ≤ nr (sp a) l j
    · unfold pj
      --> ⊢ ∫ (y : Space), timesHarmonic (stp 40000 (gg (sp a) l j)) l m (y - pos a) ^ 2 ≤ nr (sp a) l j
      rw [integral_sub_right_eq_self (fun x=>timesHarmonic _ l m x^2)]
      --> ⊢ ∫ (x : Space), timesHarmonic (stp 40000 (gg (sp a) l j)) l m x ^ 2 ∂volume ≤ nr (sp a) l j
      simp only [sq]
      --> ⊢ ∫ (x : Space), … * timesHarmonic (stp 40000 (gg (sp a) l j)) l m x ∂volume ≤ nr (sp a) l j
      rw [integral_timesHarmonic_mul_timesHarmonic hm hm,if_pos ⟨rfl,rfl⟩]
      --> ⊢ ∫ (r : ℝ) in Set.Ioi 0, r ^ 2 * (stp 40000 (gg (sp a) l j) r * stp 40000 (gg (sp a) l j) r) ≤ nr (sp a) l j
      exact stpn h le_rfl _
      --> ⊢ Integrable (fun x => …) volume
      have r:=stpr h le_rfl (gg (sp a) l j) l m 0
      --> r : Rapid fun x => timesHarmonic (stp 40000 (gg (sp a) l j)) l m (x - 0)
      have k (f:Space→ℝ) (r:Rapid f):Integrable fun x=>f x*f x:=by fun_prop
      simpa only [sub_zero] using k _ r
    --> ⊢ #(Icc (-↑l) ↑l) • ∑ j ∈ range 2, nr (sp a) l j ≤ (2 * ↑l + 1) * ∑ j ∈ range 2, nr (sp a) l j
    · rw [show (Icc (-l:ℤ) l).card=2*l+1 by rw [Int.card_Icc]; omega]; /-> ⊢ (2 * l + 1) • ∑ j ∈ range 2, nr (sp a) l j ≤ (2 * ↑l + 1) * ∑ j ∈ range 2, nr (sp a) l j -/ simp
  have S:=add_spins (F 0) (F 1)
  --> S : -trc + -trc ≤ ∑ i, ((∫ (x : Config 34), gradSqOf i ψ x) / 2 + ∫ (x : Fin 34 → Space), vt (x i) * ψ x ^ 2)
  have w:=R.weight
  --> w : Weight (molecule 34 17 nuclei).potential
  have I (i):Integrable fun x:Config 34=>vt (x i)*ψ x^2:=by fun_prop
  have p:=potl h
  --> p : ∀ (x : Config 34), (∀ (i j : Fin 34), i ≠ j → x i ≠ x j) → ∑ i, vt (x i) + (enuc - dself / 2 - 34 * (par 1 + par 2 / √(2 * π))) ≤ (molecule 34 17 nuclei).potential x
  generalize c:enuc-dself/2-34*(par 1+par 2/√(2*π))=C at p
  --> C : ℝ;  c : enuc - dself / 2 - 34 * (par 1 + par 2 / √(2 * π)) = C
  --> p : ∀ (x : Config 34), … → ∑ i, vt (x i) + C ≤ (molecule 34 17 nuclei).potential x
  have J:=integrable_finset_sum univ fun i _=>I i
  --> J : Integrable (fun a => ∑ i, vt (a i) * ψ a ^ 2) volume
  have K:Integrable fun x=>C*ψ x^2:=by fun_prop
  have M:∫x,(∑i,vt (x i)*ψ x^2)+C*ψ x^2≤∫x,(molecule 34 17 nuclei).potential x*ψ x^2:=integral_mono_ae (J.add K) (by fun_prop) (ae_distinct.mono fun x d=>by
    --> x : Config 34;  d : ∀ (i j : Fin 34), i ≠ j → x i ≠ x j
    --> ⊢ (fun x => ∑ i, vt (x i) * ψ x ^ 2 + C * ψ x ^ 2) x ≤ (fun x => (molecule 34 17 nuclei).potential x * ψ x ^ 2) x
    simp only [←sum_mul,←add_mul]; /-> ⊢ (∑ i, vt (x i) + C) * ψ x ^ 2 ≤ (molecule 34 17 nuclei).potential x * ψ x ^ 2 -/ exact mul_le_mul_of_nonneg_right (p x d) (sq_nonneg _))
  rw [integral_add J K,integral_finsetSum _ fun i _=>I i,integral_const_mul,N] at M
  --> M : (∑ i, ∫ (a : Config 34), vt (a i) * ψ a ^ 2) + C * 1 ≤ …
  rw [energy_eq w T.trial]; rw [sum_add_distrib] at S
  --> S : -trc + -trc ≤ ∑ x, (∫ (x_1 : Config 34), gradSqOf x ψ x_1) / 2 + ∑ x, ∫ (x_1 : Fin 34 → Space), vt (x_1 x) * ψ x_1 ^ 2
  --> ⊢ -368.632 ≤ ∑ i, (∫ (x : Config 34), gradSqOf i ψ x) / (2 * (molecule 34 17 nuclei).mass i) + ∫ (x : Fin 34 → Space), (molecule 34 17 nuclei).potential x * ψ x ^ 2
  simp only [show ∀i,(molecule 34 17 nuclei).mass i=1 from fun _=>rfl,mul_one]
  --> ⊢ -368.632 ≤ ∑ x, (∫ (x_1 : Config 34), gradSqOf x ψ x_1) / 2 + …
  linarith [hz.2.1]
end
end

-- Module H
section
section
open QM Finset Filter Topology
noncomputable def vn (y:Space):ℝ:= -(nuclei.map fun n=>n.1/‖y-n.2‖).sum
@[fun_prop] lemma vnw:Weight vn:=by unfold vn; simp only [nuce,sum_nucleiOf]; fun_prop
noncomputable def rep (f g:Space→ℝ):=∫x,∫y,f x*g y/‖x-y‖
lemma els:Elements (form (molecule 34 17 nuclei)) (nuclearRepulsion nuclei) (form₁ vn) rep:=elements_molecule _ _ _
lemma hfe {α β} (a:Orbitals 17 α) (b:Orbitals 17 β) : hartreeFock nuclei (fun i:Fin 17=>α i) (fun i:Fin 17=>β i)=form (molecule 34 17 nuclei) (occupy 34 17 α β) (occupy 34 17 α β) := …  -- left out, as it's proved elsewhere
lemma exo {α:Fin 17→Space→ℝ} (a:AreOrbitals α):∃f,Orbitals 17 f ∧ α=fun i:Fin 17=>f i := by
  refine ⟨fun i=>if h:i<17 then α ⟨i,h⟩ else 0,⟨fun i h=>?_,fun i h j k=>?_⟩,by simp⟩
  · simp only [h,dite_true]; exact Test.trial ⟨(a.1 _).1,(a.1 _).2⟩
  · simp [h,k,a.2]
lemma hfg {α β:Fin 17→Space→ℝ} (a:AreOrbitals α) (b:AreOrbitals β):(molecule 34 17 nuclei).groundEnergy≤ hartreeFock nuclei α β:=by
  obtain ⟨f,F,rfl⟩:=exo a; obtain ⟨g,G,rfl⟩:=exo b
  --> f : ℕ → Orbital;  F : Orbitals 17 f;  a : AreOrbitals fun i => f ↑i;  g : ℕ → Orbital
  --> G : Orbitals 17 g;  b : AreOrbitals fun i => g ↑i
  --> ⊢ (molecule 34 17 nuclei).groundEnergy ≤ hartreeFock nuclei (fun i => f ↑i) fun i => g ↑i
  obtain ⟨t,p,n⟩:=occupy_spec (N:=34) F G rfl
  --> t : Trial (occupy 34 17 f g);  p : Pauli 17 (occupy 34 17 f g)
  --> n : ∫ (x : Config 34), occupy 34 17 f g x ^ 2 = 1
  rw [hfe F G,form_self]
  --> ⊢ (molecule 34 17 nuclei).groundEnergy ≤ (molecule 34 17 nuclei).energy (occupy 34 17 f g)
  exact (regular_molecule _ _ _).groundEnergy_le ((smoothable_pauli 17).admits t p) (by simp [n]) (by simp [n])
lemma cvs {F f} {c:ℕ→ℝ} {d} (h:Converges (E:=Space) F f) (t:Tendsto c atTop (𝓝 d)):Converges (fun n x=>c n*F n x) fun x=>d*f x:=by
  obtain ⟨B,b⟩:=t.abs.bddAbove_range
  exact h.bounded_mul (B:=B) (fun _=>measurable_const) (fun n _=>b ⟨n,rfl⟩) (.of_forall fun _ _=>t)
lemma aps {F f} {c:ℕ→ℝ} {d} (h:Approximates (E:=Space) F f) (t:Tendsto c atTop (𝓝 d)):Approximates (fun n x=>c n*F n x) fun x=>d*f x:=
  ⟨fun n=>(h.test n).const_mul _,h.trial.const_mul _,cvs h.value t,fun v=>(cvs (h.slope v) t).congr (fun _ _=>pd_const_mul _) (.of_forall fun _=>pd_const_mul _)⟩
lemma gso {f} (o:Orbitals 17 f) (k) (hk:k≤17):∃F:ℕ→ℕ→Space→ℝ,(∀i< k,Approximates (F i) (f i)) ∧ ∀ᶠn in atTop,∀i< k,∀j< k,∫x,F i n x*F j n x=if i=j then 1 else 0 := …  -- left out, as it's proved elsewhere
lemma repc {F G f g} (a:Converges (E:=Space) F f) (b:Converges (E:=Space) G g) (r:∀n,Rapid (F n)) (s:∀n,Rapid (G n)) (u:Rapid f) (v:Rapid g):Tendsto (fun n=>rep (F n) (G n)) atTop (𝓝 (rep f g)) := …  -- left out, as it's proved elsewhere
lemma hfu {f E} (o:Orbitals 17 f) (l:form (molecule 34 17 nuclei) (occupy 34 17 f f) (occupy 34 17 f f)<E):∃α:Fin 17→Space→ℝ,AreOrbitals α ∧ hartreeFock nuclei α α<E:=by
  obtain ⟨F,A,O⟩:=gso o 17 le_rfl
  --> F : ℕ → ℕ → Space → ℝ;  A : ∀ i < 17, Approximates (F i) (f i)
  --> O : ∀ᶠ (n : ℕ) in atTop, ∀ i < 17, ∀ j < 17, ∫ (x : Space), F i n x * F j n x = if i = j then 1 else 0
  have a (i:Fin 17):=A i i.2
  --> a : ∀ (i : Fin 17), Approximates (F ↑i) (f ↑i)
  have m {u v:Space→ℝ} (a:Trial u) (b:Trial v):Rapid fun x=>u x*v x:=by fun_prop
  have r (i j k l):=repc ((a i).value.mul (a j).value) ((a k).value.mul (a l).value) (fun n=>m ((a i).test n).trial ((a j).test n).trial) (fun n=>m ((a k).test n).trial ((a l).test n).trial) (m (a i).trial (a j).trial) (m (a k).trial (a l).trial)
  --> r : ∀ (i j k l : Fin 17), Tendsto (fun n => rep (fun x => F (↑i) n x * F (↑j) n x) fun x => F (↑k) n x * F (↑l) n x) atTop (𝓝 (rep (fun x => f (↑i) x * f (↑j) x) fun x => f (↑k) x * f (↑l) x))
  have h:=tendsto_finset_sum univ fun i _=>(a i).tendsto_form₁ (a i) vnw
  --> h : Tendsto (fun b => ∑ c, form₁ vn (F (↑c) b) (F (↑c) b)) atTop (𝓝 (∑ c, form₁ vn (f ↑c) (f ↑c)))
  have J:=tendsto_finset_sum univ fun i _=>tendsto_finset_sum univ fun j _=>r i i j j
  --> J : Tendsto (fun b => ∑ c, ∑ c_1, rep (fun x => F (↑c) b x * F (↑c) b x) fun x => F (↑c_1) b x * F (↑c_1) b x) atTop (𝓝 (∑ c, ∑ c_1, rep (fun x => f (↑c) x * f (↑c) x) fun x => f (↑c_1) x * f (↑c_1) x))
  have K:=tendsto_finset_sum univ fun i _=>tendsto_finset_sum univ fun j _=>(r i i j j).sub (r i j j i)
  --> K : Tendsto (fun b => ∑ c, ∑ c_1, ((rep (fun x => F (↑c) b x * F (↑c) b x) fun x => F (↑c_1) b x * F (↑c_1) b x) - rep (fun x => F (↑c) b x * F (↑c_1) b x) fun x => F (↑c_1) b x * F (↑c) b x)) atTop (𝓝 (∑ c, ∑ c_1, ((rep (fun x => f (↑c) x * f (↑c) x) fun x => f (↑c_1) x * f (↑c_1) x) - rep (fun x => f (↑c) x * f (↑c_1) x) fun x => f (↑c_1) x * f (↑c) x)))
  rw [els.single o o rfl] at l; simp only [sum_range] at l
  --> l : nuclearRepulsion nuclei + ∑ i, form₁ vn (f ↑i) (f ↑i) + ∑ i, form₁ vn (f ↑i) (f ↑i) + (∑ i, ∑ i_1, (rep (f ↑i * f ↑i) (f ↑i_1 * f ↑i_1) - rep (f ↑i * f ↑i_1) (f ↑i_1 * f ↑i)) + ∑ i, ∑ i_1, (rep (f ↑i * f ↑i) (f ↑i_1 * f ↑i_1) - rep (f ↑i * f ↑i_1) (f ↑i_1 * f ↑i)) + ∑ i, ∑ i_1, rep (f ↑i * f ↑i) (f ↑i_1 * f ↑i_1) + ∑ i, ∑ i_1, rep (f ↑i * f ↑i) (f ↑i_1 * f ↑i_1)) / 2 < E
  obtain ⟨n,p,q⟩:=(O.and ((((h.const_add (nuclearRepulsion nuclei)).add h).add ((((K.add K).add J).add J).div_const 2)).eventually (gt_mem_nhds l))).exists
  --> n : ℕ;  p : ∀ i < 17, ∀ j < 17, ∫ (x : Space), F i n x * F j n x = if i = j then 1 else 0
  have w:Orbitals 17 (F · n):=⟨fun i hi=>((A i hi).test n).trial,p⟩
  refine ⟨fun i=>F i n,⟨fun i=>⟨((a i).test n).1,((a i).test n).2⟩,fun i j=>by simpa [Fin.ext_iff] using p i i.2 j j.2⟩,?_⟩
  --> ⊢ (hartreeFock nuclei (fun i => F (↑i) n) fun i => F (↑i) n) < E
  rw [hfe w w,els.single w w rfl]; simp only [sum_range]; exact q
end
end

-- Module U
def U.Facts : Prop :=
  (∀ «p» : ℕ, «p» < (141 : ℕ) → ((0 : ℝ) < (Numerics.«ba» «p»))) ∧
  (∀ «i» : ℕ, «i» < (17 : ℕ) → ((0 : ℝ) < (Numerics.«gw» «i» «i»))) ∧
  ((((Numerics.«enuc» + (∑ «p» ∈ Finset.range (141 : ℕ), (∑ «q» ∈ Finset.range (141 : ℕ), (((Numerics.«dm» «p» «q») + (Numerics.«dm» «p» «q»)) * (Numerics.«hc» «p» «q»))))) + (Numerics.«e2» / (2 : ℝ)))) < (-(292.848 : ℝ))) ∧
  True
section
section
open QM Finset Numerics
noncomputable def bas (p:ℕ):=gto (ba p) !₂[bx p 0,bx p 1,bx p 2] 0
lemma tri (n) (f:ℕ→ℕ→ℝ) (s:∀p q,f p q=f q p):∑p∈range n,∑q∈range n,f p q=∑p∈range n,∑q∈range (p+1),wt p q*f p q:=by
  induction n with
  | zero => simp
  | succ n ih =>
    have:∑q∈range n,wt n q*f n q=∑q∈range n,2*f n q:=sum_congr rfl fun q h=>by simp [wt,(mem_range.1 h).ne']
    conv_rhs => rw [sum_range_succ,←ih,sum_range_succ,this,←mul_sum]
    simp [sum_range_succ,sum_add_distrib,s _ n,wt]; ring
lemma tri4 (n) (f:ℕ→ℕ→ℕ→ℕ→ℝ) (a:∀p q r s,f p q r s=f q p r s) (b:∀p q r s,f p q r s=f r s p q):∑p∈range n,∑q∈range n,∑r∈range n,∑s∈range n,f p q r s=∑p∈range n,∑r∈range (p+1),wt p r*∑q∈range (p+1),wt p q*∑s∈range (r+1),wt r s*f p q r s:=by
  rw [tri n _ fun p q=>by simp only [a p q]]
  --> ⊢ ∑ p ∈ range n, ∑ q ∈ range (p + 1), wt p q * … = …
  conv_rhs => rw [←tri n _ fun p r=>by
    --> p r : ℕ  ⊢ … = ∑ q ∈ range (r + 1), wt r q * ∑ s ∈ range (p + 1), wt p s * f r q p s
    simp only [mul_sum]; rw [sum_comm]; /-> ⊢ ∑ y ∈ range (r + 1), ∑ x ∈ range (p + 1), wt p x * (wt r y * f p x r y) = ∑ x ∈ range (r + 1), ∑ i ∈ range (p + 1), wt r x * (wt p i * f r x p i) -/ exact sum_congr rfl fun _ _=>sum_congr rfl fun _ _=>by rw [b]; /-> x✝² : x✝³ ∈ range (r + 1);  x✝ : x✝¹ ∈ range (p + 1)  ⊢ wt p x✝¹ * (wt r x✝³ * f r x✝³ p x✝¹) = wt r x✝³ * (wt p x✝¹ * f r x✝³ p x✝¹) -/ ring]
  --> ⊢ … = ∑ p ∈ range n, ∑ q ∈ range n, ∑ q_1 ∈ range (p + 1), wt p q_1 * ∑ s ∈ range (q + 1), wt q s * f p q_1 q s
  refine sum_congr rfl fun p _=>?_
  --> p : ℕ;  x✝ : p ∈ range n
  --> ⊢ ∑ q ∈ range (p + 1), wt p q * ∑ r ∈ range n, ∑ s ∈ range n, f p q r s = ∑ q ∈ range n, ∑ q_1 ∈ range (p + 1), wt p q_1 * ∑ s ∈ range (q + 1), wt q s * f p q_1 q s
  rw [sum_comm]; refine sum_congr rfl fun q _=>?_
  --> q : ℕ;  x✝ : q ∈ range (p + 1)  ⊢ … = ∑ x ∈ range n, wt p q * ∑ s ∈ range (x + 1), wt x s * f p q x s
  rw [tri n _ fun r s=>by rw [b,a,b],mul_sum]
lemma uppr (h:U.Facts):∃α:Fin 17→Space→ℝ,AreOrbitals α ∧ hartreeFock nuclei α α< -292.848:=by
  obtain ⟨a,w,e,_⟩:=h
  --> a : ∀ p < 141, 0 < ba p;  w : ∀ i < 17, 0 < gw i i
  --> e : enuc + ∑ p ∈ range 141, ∑ q ∈ range 141, (dm p q + dm p q) * hc p q + e2 / 2 < -292.848
  --> right✝ : True
  have T (p) (hp:p<141):Trial (bas p):=by have:=a p hp; unfold bas; /-> this : 0 < ba p  ⊢ Trial (gto (ba p) !₂[bx p 0, bx p 1, bx p 2] 0) -/ fun_prop (disch:=assumption)
  have P {p q} (x:p<141) (y:q<141):=add_pos (a p x) (a q y)
  --> P : ∀ {p q : ℕ}, p < 141 → q < 141 → 0 < ba p + ba q
  have o:Orbitals 17 (combine 141 bas gu):=orbitals_of_gramSchmidt T ov bc gw (fun p x q y=>by
    --> p : ℕ;  x : p < 141;  q : ℕ;  y : q < 141  ⊢ ∫ (y : Space), bas p y * bas q y = ov p q
    unfold bas; rw [gto_overlap (P x y)]; simp [ov,prod_range_succ,Fin.prod_univ_three]) (fun j _ i _=>by rw [gw]; try simp only [sum_range]) (fun i p=>by rw [gu]; try simp only [sum_range]) w
  have H (p) (x:p<141) (q) (y:q<141):form₁ vn (bas p) (bas q)=hc p q:=by
    have t:=T p x; have u:=T q y
    --> t : Trial (bas p);  u : Trial (bas q)
    rw [form₁_eq vnw t u,hc,sub_eq_add_neg]; congr 1
    --> ⊢ ∑ k, (∫ (x : Space), pd (unit k) (bas p) x * pd (unit k) (bas q) x) / 2 = ∑ k ∈ range 3, ki p q k / 2
    · unfold bas; simp only [gto_slopes (P x y)]; /-> ⊢ ∑ x, (∏ x_1, if x_1 = x then qm_slopes (ba p) (![bx p 0, bx p 1, bx p 2] x_1) (0 x_1) (ba q) (![bx q 0, bx q 1, bx q 2] x_1) (0 x_1) else qm_overlap (ba p) (![bx p 0, bx p 1, bx p 2] x_1) (0 x_1) (ba q) (![bx q 0, bx q 1, bx q 2] x_1) (0 x_1)) / 2 = ∑ k ∈ range 3, ki p q k / 2 -/ simp [ki,sum_range_succ,prod_range_succ,Fin.prod_univ_three,Fin.sum_univ_three]
    --> ⊢ ∫ (x : Space), vn x * (bas p x * bas q x) = -∑ a ∈ range 7, nz a * att p q a
    simp only [vn,nuce,sum_nucleiOf,neg_mul,integral_neg,sum_mul]
    --> ⊢ -∫ (a : Space), ∑ i ∈ range 7, nz i / ‖a - !₂[nx i 0, nx i 1, nx i 2]‖ * (bas p a * bas q a) = -∑ a ∈ range 7, nz a * att p q a
    rw [integral_finsetSum _ fun _ _=>by fun_prop]
    --> ⊢ -∑ i ∈ range 7, ∫ (a : Space), … = -∑ a ∈ range 7, nz a * att p q a
    refine congrArg _ (sum_congr rfl fun c _=>?_)
    --> c : ℕ;  x✝ : c ∈ range 7
    --> ⊢ ∫ (a : Space), nz c / ‖a - !₂[nx c 0, nx c 1, nx c 2]‖ * (bas p a * bas q a) = nz c * att p q c
    simp only [div_eq_mul_one_div (nz c),mul_assoc,integral_const_mul,bas]
    --> ⊢ nz c * ∫ (a : Space), 1 / ‖a - !₂[nx c 0, nx c 1, nx c 2]‖ * (gto (ba p) !₂[bx p 0, bx p 1, bx p 2] 0 a * gto (ba q) !₂[bx q 0, bx q 1, bx q 2] 0 a) = nz c * att p q c
    rw [gto_coulomb (P x y)]
    --> ⊢ nz c * (2 * Real.pi / (ba p + ba q) * hermiteSum (ba p) !₂[bx p 0, bx p 1, bx p 2] 0 (ba q) !₂[bx q 0, bx q 1, bx q 2] 0 fun t => hermiteCoulomb 0 (ba p + ba q) t (productCentre (ba p) !₂[bx p 0, bx p 1, bx p 2] (ba q) !₂[bx q 0, bx q 1, bx q 2] - !₂[nx c 0, nx c 1, nx c 2])) = nz c * att p q c
    simp [att,pk,pc,hermiteSum,hermiteCoulomb_zero,productCentre,sum_range_succ,prod_range_succ,mul_assoc]
  let G:=fun p q r s=>rep (bas p*bas q) (bas r*bas s)
  have E (p) (x:p<141) (q) (y:q<141) (r) (z:r<141) (s) (v:s<141):rep (bas p*bas q) (bas r*bas s)=er p q r s:=by
    simp only [rep,bas,Pi.mul_apply]; rw [gto_repulsion (P x y) (P z v)]
    simp [er,er0,pk,pc,hermiteSum,hermiteCoulomb_zero,productCentre,sum_range_succ,prod_range_succ,mul_assoc]
  have D (p q):dm p q=dm q p:=by simp only [dm,mul_comm]
  have s1 (p q r s):er p q r s=er q p r s:=by
    have k:pk p q=pk q p:=prod_congr rfl fun k _=>by
      --> k : ℕ;  x✝ : k ∈ range 3
      --> ⊢ qm_product (ba p) (bx p k) 0 (ba q) (bx q k) 0 0 = qm_product (ba q) (bx q k) 0 (ba p) (bx p k) 0 0
      have z (a b c):qm_expansion 0 0 0 a b c=1:=by rw [qm_expansion]; /-> ⊢ (if 0 + 0 < 0 then 0 else if 0 > 0 then (if 0 = 0 then 0 else a * qm_expansion (0 - 1) 0 (0 - 1) a b c) + b * qm_expansion (0 - 1) 0 0 a b c + ↑(0 + 1) * qm_expansion (0 - 1) 0 (0 + 1) a b c else if 0 > 0 then (if 0 = 0 then 0 else a * qm_expansion 0 (0 - 1) (0 - 1) a b c) + c * qm_expansion 0 (0 - 1) 0 a b c + ↑(0 + 1) * qm_expansion 0 (0 - 1) (0 + 1) a b c else 1) = 1 -/ simp
      simp only [qm_product,z]; congr 2; /-> ⊢ -(ba p * ba q / (ba p + ba q)) * (bx p k - bx q k) ^ 2 = -(ba q * ba p / (ba q + ba p)) * (bx q k - bx p k) ^ 2 -/ ring
    have c (k):pc p q k=pc q p k:=by unfold pc; /-> ⊢ (ba p * bx p k + ba q * bx q k) / (ba p + ba q) = (ba q * bx q k + ba p * bx p k) / (ba q + ba p) -/ ring
    simp only [er,k,c,add_comm (ba p)]
  have s2 (p q r s):er p q r s=er r s p q:=by
    simp only [er,er0,sub_sq_comm (pc p q _),add_comm (ba p+ba q),mul_comm (ba p+ba q),mul_comm (pk p q)]
  have t:_=e2:=tri4 141 te (fun p q r s=>by unfold te; rw [s1 p q,D p q]; ring) (fun p q r s=>by unfold te; rw [s2 p q,D p s,D q r,D q s,D p r]; /-> p q r s : ℕ  ⊢ (4 * dm p q * dm r s - dm s p * dm r q - dm s q * dm r p) * er r s p q = (4 * dm r s * dm p q - dm r q * dm s p - dm s q * dm r p) * er r s p q -/ ring)
  --> t : ∑ p ∈ range 141, ∑ q ∈ range 141, ∑ r ∈ range 141, ∑ s ∈ range 141, te p q r s = e2
  apply hfu o
  --> ⊢ form (molecule 34 17 nuclei) (occupy 34 17 (combine 141 bas gu) (combine 141 bas gu)) (occupy 34 17 (combine 141 bas gu) (combine 141 bas gu)) < -292.848
  rw [els.density (P:=dm) (Q:=dm) T o o rfl (fun _ _=>rfl) (fun _ _=>rfl),enuce]
  --> ⊢ enuc + ∑ p ∈ range 141, ∑ q ∈ range 141, (dm p q + dm p q) * form₁ vn (bas p) (bas q) + (∑ p ∈ range 141, ∑ q ∈ range 141, ∑ r ∈ range 141, ∑ s ∈ range 141, ((dm p q + dm p q) * (dm r s + dm r s) - dm p s * dm q r - dm p s * dm q r) * rep (bas p * bas q) (bas r * bas s)) / 2 < -292.848
  refine lt_of_eq_of_lt (congrArg₂ (fun x y:ℝ=>enuc+x+y/2) ?_ ?_) e
  --> ⊢ … = ∑ p ∈ range 141, ∑ q ∈ range 141, (dm p q + dm p q) * hc p q
  · exact sum_congr rfl fun p x=>sum_congr rfl fun q y=>by rw [H p (mem_range.1 x) q (mem_range.1 y)]
  --> ⊢ ∑ p ∈ range 141, … = e2
  have sy (S:Finset ℕ) (f g:ℕ→ℕ→ℝ) (h:∀p∈S,∀q∈S,f p q+f q p=2*g p q):∑p∈S,∑q∈S,f p q=∑p∈S,∑q∈S,g p q:=by
    have:=sum_congr rfl fun p x=>sum_congr rfl (h p x)
    --> this : ∑ p ∈ S, ∑ x ∈ S, (f p x + f x p) = ∑ p ∈ S, ∑ x ∈ S, 2 * g p x
    simp only [sum_add_distrib,←mul_sum] at this
    --> this : ∑ x ∈ S, ∑ x_1 ∈ S, f x x_1 + ∑ x ∈ S, ∑ x_1 ∈ S, f x_1 x = 2 * ∑ i ∈ S, ∑ i_1 ∈ S, g i i_1
    linarith [sum_comm (s:=S) (t:=S) (f:=f)]
  rw [←t]; refine sy _ _ _ fun p x q y=>?_
  --> p : ℕ;  x : p ∈ range 141;  q : ℕ;  y : q ∈ range 141
  --> ⊢ … + ∑ r ∈ range 141, ∑ s ∈ range 141, ((dm q p + dm q p) * (dm r s + dm r s) - dm q s * dm p r - dm q s * dm p r) * rep (bas q * bas p) (bas r * bas s) = 2 * ∑ r ∈ range 141, ∑ s ∈ range 141, te p q r s
  simp only [←sum_add_distrib,mul_sum]
  --> ⊢ ∑ x ∈ range 141, ∑ x_1 ∈ range 141, (((dm p q + dm p q) * (dm x x_1 + dm x x_1) - dm p x_1 * dm q x - dm p x_1 * dm q x) * rep (bas p * bas q) (bas x * bas x_1) + ((dm q p + dm q p) * (dm x x_1 + dm x x_1) - dm q x_1 * dm p x - dm q x_1 * dm p x) * rep (bas q * bas p) (bas x * bas x_1)) = ∑ x ∈ range 141, ∑ i ∈ range 141, 2 * te p q x i
  refine sum_congr rfl fun r z=>sum_congr rfl fun s v=>?_
  --> r : ℕ;  z : r ∈ range 141;  s : ℕ;  v : s ∈ range 141
  --> ⊢ ((dm p q + dm p q) * (dm r s + dm r s) - dm p s * dm q r - dm p s * dm q r) * rep (bas p * bas q) (bas r * bas s) + ((dm q p + dm q p) * (dm r s + dm r s) - dm q s * dm p r - dm q s * dm p r) * rep (bas q * bas p) (bas r * bas s) = 2 * te p q r s
  rw [mem_range] at x y z v
  --> x : p < 141;  y : q < 141;  z : r < 141;  v : s < 141
  rw [E p x q y r z s v,E q y p x r z s v,s1 q p,te,D q p]; /-> ⊢ … * er p q r s + ((dm p q + dm p q) * (dm r s + dm r s) - dm q s * dm p r - dm q s * dm p r) * er p q r s = 2 * ((4 * dm p q * dm r s - dm p s * dm q r - dm q s * dm p r) * er p q r s) -/ ring
end
end

-- Module Main
theorem Facts.B (h : _root_.Facts) : B.Facts := …  -- left out, as it's much like another proof
theorem Facts.L (h : _root_.Facts) : L.Facts :=
  ⟨h.2.2.2.2.2.2.2.2.1, h.2.2.2.2.2.2.2.2.2.1, trivial⟩
theorem Facts.U (h : _root_.Facts) : U.Facts :=
  ⟨h.2.2.2.2.2.2.2.2.2.2.1, h.2.2.2.2.2.2.2.2.2.2.2.1, h.2.2.2.2.2.2.2.2.2.2.2.2.1, trivial⟩
section
theorem main : Facts → Claim (-368.632) ∧ ¬Claim (-292.848) := by
  intro h
  --> h : Facts
  obtain ⟨α,a,e⟩:=uppr h.U
  --> α : Fin 17 → Space → ℝ;  a : AreOrbitals α;  e : hartreeFock nuclei α α < -292.848
  have l:∀E∈{E|∃α β:Fin 17→Space→ℝ,AreOrbitals α ∧ AreOrbitals β ∧ E=hartreeFock nuclei α β},-368.632≤E:=by
    rintro _ ⟨_,_,a,b,rfl⟩; /-> a : AreOrbitals w✝¹;  b : AreOrbitals w✝  ⊢ -368.632 ≤ hartreeFock nuclei w✝¹ w✝ -/ exact (lowr h.B h.L).trans (hfg a b)
  exact ⟨le_csInf ⟨_,α,α,a,a,rfl⟩ l,not_le.2 (lt_of_le_of_lt (csInf_le ⟨_,l⟩ ⟨α,α,a,a,rfl⟩) e)⟩
end
```
